# The maximum energy of BeHeH⁺ along a dilation: bounds proved in Lean

## Problem

I want rigorous lower and upper bounds on the maximum of E(t) over 0.83 ≤ t ≤ 1.2, in hartree, where E(t) is the ground-state energy of BeHeH⁺ (6 electrons). The nuclei are at t times the positions that the Lean file below lists in bohr. The Hamiltonian is the nonrelativistic Coulomb one, with point nuclei clamped at each geometry, and the energy includes their repulsion.

## Result

The exact value is between -18.03174 and -17.770249. The bounds differ by 1.5% of the size of the lower one.

## The claim in Lean 4

```lean
import Mathlib

open MeasureTheory

abbrev Space := EuclideanSpace ℝ (Fin 3)

/-- `N` quantum particles: their masses, their potential energy, and a condition on their wave function. -/
structure Particles (N : ℕ) where
  mass : Fin N → ℝ
  potential : (Fin N → Space) → ℝ
  Allowed : ((Fin N → Space) → ℝ) → Prop

def Particles.IsState {N : ℕ} (S : Particles N) (ψ : (Fin N → Space) → ℝ) : Prop :=
  ContDiff ℝ (⊤ : ℕ∞) ψ ∧ HasCompactSupport ψ ∧ S.Allowed ψ ∧ ∫ x, ψ x ^ 2 = 1

noncomputable def kinetic {N : ℕ} (mass : Fin N → ℝ) (ψ : (Fin N → Space) → ℝ)
    (x : Fin N → Space) : ℝ :=
  ∑ i, ∑ k, fderiv ℝ ψ x (Pi.single i (EuclideanSpace.single k 1)) ^ 2 / (2 * mass i)

noncomputable def Particles.energy {N : ℕ} (S : Particles N) (ψ : (Fin N → Space) → ℝ) : ℝ :=
  ∫ x, (kinetic S.mass ψ x + S.potential x * ψ x ^ 2)

noncomputable def Particles.groundEnergy {N : ℕ} (S : Particles N) : ℝ :=
  sInf (S.energy '' {ψ | S.IsState ψ})

/-- The Pauli principle for electrons, of which the first `up` have spin up and the rest spin down. -/
def Pauli {N : ℕ} (up : ℕ) (ψ : (Fin N → Space) → ℝ) : Prop :=
  ∀ i j : Fin N, i ≠ j → (i.val < up ↔ j.val < up) → ∀ x, ψ (x ∘ Equiv.swap i j) = -ψ x

/-- The Coulomb energy of electrons at `x`, among nuclei given as (charge, position). -/
noncomputable def coulomb {N : ℕ} (nuclei : List (ℝ × Space)) (x : Fin N → Space) : ℝ :=
  ∑ i, ((∑ j ∈ Finset.Iio i, 1 / ‖x i - x j‖) - (nuclei.map fun n => n.1 / ‖x i - n.2‖).sum)

/-- The Coulomb repulsion of the nuclei, with each pair counted once. -/
noncomputable def nuclearRepulsion : List (ℝ × Space) → ℝ
  | [] => 0
  | n :: rest => (rest.map fun m => n.1 * m.1 / ‖n.2 - m.2‖).sum + nuclearRepulsion rest

/-- `N` electrons, `up` of them with spin up, among fixed nuclei. -/
noncomputable def molecule (N up : ℕ) (nuclei : List (ℝ × Space)) : Particles N where
  mass _ := 1
  potential x := coulomb nuclei x + nuclearRepulsion nuclei
  Allowed := Pauli up

/-- The same particles, with a further condition on their wave function. -/
def Particles.restrict {N : ℕ} (S : Particles N) (P : ((Fin N → Space) → ℝ) → Prop) : Particles N :=
  { S with Allowed := fun ψ => S.Allowed ψ ∧ P ψ }

/-- The same particles, with `V` added to their potential energy. -/
def Particles.perturb {N : ℕ} (S : Particles N) (V : (Fin N → Space) → ℝ) : Particles N :=
  { S with potential := fun x => S.potential x + V x }

/-- The energy levels, by the min-max principle. They are counted from 0, with multiplicity. -/
noncomputable def Particles.level {N : ℕ} (S : Particles N) (k : ℕ) : ℝ :=
  sInf {E | ∃ ψ : Fin (k + 1) → (Fin N → Space) → ℝ, ∀ c : Fin (k + 1) → ℝ, ∑ a, c a ^ 2 = 1 →
    S.IsState (∑ a, c a • ψ a) ∧ S.energy (∑ a, c a • ψ a) ≤ E}

noncomputable def mean {N : ℕ} (f ψ : (Fin N → Space) → ℝ) : ℝ :=
  ∫ x, f x * ψ x ^ 2

/-- The value of `A` in the ground state, or its least value if there are several: the lower limit of
`A ψ` as the energy of `ψ` tends to the lowest. -/
noncomputable def Particles.groundValue {N : ℕ} (S : Particles N) (A : ((Fin N → Space) → ℝ) → ℝ) : ℝ :=
  sSup {a | ∃ ε > 0, ∀ ψ, S.IsState ψ → S.energy ψ ≤ S.groundEnergy + ε → a ≤ A ψ}

/-- The nuclei, with their positions multiplied by `t`. -/
noncomputable def dilated (t : ℝ) (nuclei : List (ℝ × Space)) : List (ℝ × Space) :=
  nuclei.map fun n => (n.1, t • n.2)

noncomputable def nuclei : List (ℝ × Space) :=
  [(4, !₂[-0.492, 0.048, 0]), (1, !₂[-2.955, -0.105, 0]), (2, !₂[2.462, -0.044, 0])]

noncomputable def curve (t : ℝ) : ℝ :=
  (molecule 6 3 (dilated t nuclei)).groundEnergy

noncomputable def quantity : ℝ :=
  sSup (curve '' Set.Icc 0.83 1.2)

def Claim (bound : ℝ) : Prop :=
  bound ≤ quantity
```

## Numerical facts

These assertions were checked in ball arithmetic. The proof assumes them, as the proposition `Facts` about exact real numbers, with their definitions in the namespace `Numerics`. A body of `...` stands for an array in the certificate.

```python
# Left out here: 135 repetitive lines, which define qm_gauss_derivative, qm_gauss_coefficient, qm_boys_down, qm_hermite_coulomb, qm_expansion, qm_product, qm_overlap, qm_slopes, qm_triple, qm_cell, qm_below_gaussian, qm_below_shell and more.

def g1(j: Nat) -> Real: ...
def vg(j: Nat) -> Real: ...
def kc(j: Nat) -> Real: ...
def fe(j: Nat) -> Real: ...
def fc(j: Nat) -> Real: ...
def w2(A: Nat, j: Nat) -> Real: ...
def al(A: Nat) -> Real: ...
def qq(A: Nat) -> Real: ...
def ro(A: Nat) -> Real: ...
def zp(A: Nat) -> Real: ...
def bb(A: Nat) -> Real: ...
def dl() -> Real: ...
def ms(i: Nat) -> Real: ...
def mn() -> Nat: ...
def de(i: Nat, j: Nat) -> Real:
    return real(1) if i == j else real(0)
@table(3,81)
def vv(A: Nat, j: Nat) -> Real:
    return (-nZ(A)/al(A))*vg(j)+(qq(A)/al(A))*kc(j)-(ro(A)/al(A))*de(j,0)
def pS(t: Nat, A: Nat, j: Nat) -> Real:
    return -g1(j) if t == 0 else vg(j) if t == 1 else -de(j,0) if t == 3 else w2(A,j) if t == 4 else vv(A,j) if t == 5 else 0
def pN(t: Nat) -> Nat:
    return 0 if t < 2 else 16 if t < 4 else 81 if t == 4 else 1
def pC(t: Nat, A: Nat, j: Nat) -> Real:
    return fc(j) if t < 4 else vv(A,j) if t == 4 else 1
def pA(t: Nat, A: Nat, j: Nat) -> Real:
    return fe(j) if t < 4 else ex(j) if t == 4 else 2*bb(A)
def pQ(t: Nat, A: Nat, j: Nat) -> Real:
    return de(j,0) if t == 2 else g1(j)-kc(j) if t == 3 else -vv(A,j) if t == 4 else zp(A)*g1(j)-(3*bb(A)+zp(A)**2/50)*de(j,0)
def pY(t: Nat) -> Real:
    return dl() if t == 1 else 0
def pZ(t: Nat) -> Real:
    return real(1) if t == 0 else -real(1) if t == 1 else real(0)
def pD(t: Nat, A: Nat) -> Real:
    return 2*bb(A)**2 if t == 5 else 0
def bG(c: Real, a: Real, n: Nat, r: Real, R: Real, k: Nat) -> Real:
    return (c if k == 0 else 0) if a == 0 else qm_below_gaussian(c,a,n,r,R,k)
def pP(t: Nat, A: Nat, r: Real, R: Real, k: Nat) -> Real:
    return qm_below_poles(pY(t),pZ(t),13,r,R,k)+qm_below_shell(pD(t,A),2*bb(A),13,r,R,k)+sum(bG(pS(t,A,j),ex(j),13,r,R,k) for j in range(81))+sum(bG(pC(t,A,i)*pQ(t,A,j),pA(t,A,i)+ex(j),13,r,R,k) for i in range(pN(t)) for j in range(81))
@table(mn(),81)
def pE(i: Nat, j: Nat) -> Real:
    return exp(-ex(j)*ms(i)**2)
@table(6,3,13,81,81)
def pX(t: Nat, A: Nat, k: Nat, i: Nat, j: Nat) -> Real:
    return pC(t,A,i)*pQ(t,A,j)*(-(pA(t,A,i)+ex(j)))**k if i < pN(t) else 0
@table(6,3,mn(),14)
def pT(t: Nat, A: Nat, i: Nat, k: Nat) -> Real:
    return qm_below_poles(pY(t),pZ(t),13,ms(i),ms(i+1),k)+qm_below_shell(pD(t,A),2*bb(A),13,ms(i),ms(i+1),k)+sum(bG(pS(t,A,j),ex(j),13,ms(i),ms(i+1),k) for j in range(81))+sum(exp(-pA(t,A,l)*ms(i)**2)*sum(pX(t,A,k,l,j)*pE(i,j) for j in range(81)) for l in range(pN(t)))*((ms(i+1)**2-ms(i)**2)**k/factorial(k)) if k < 13 and ms(i) < ms(i+1) else pP(t,A,ms(i),ms(i+1),k)
assert ex(0) == 0 and all(0 <= ex(j) for j in range(81)) and all(0 <= fe(j) for j in range(16)) and all(0 < al(A) and 0 < bb(A) and 0 < zp(A) for A in range(3)) and 0 < dl() and ms(0) == 0 and ms(mn()) == 0 and 0 < mn()
assert all(0 <= pT(t,A,i,0)+sum(min(0,pT(t,A,i,k+1)) for k in range(13)) for t in range(6) for A in range(3) for i in range(mn()))

def nN() -> Nat: ...
def nl() -> Nat: ...
def fl(i: Nat, k: Nat) -> Nat: ...
def lc(u: Nat) -> Nat: ...
def ll(u: Nat) -> Nat: ...
def la(u: Nat) -> Real: ...
@table(3,3)
def ce(A: Nat, k: Nat) -> Real:
    return 0.83*nX(A,k)
@table(nl(),nl())
def lp(u: Nat, v: Nat) -> Real:
    return la(u)+la(v)
@table(nl(),nl(),3)
def lP(u: Nat, v: Nat, k: Nat) -> Real:
    return (la(u)*ce(lc(u),k)+la(v)*ce(lc(v),k))/(la(u)+la(v))
def lF(u: Nat, v: Nat, k: Nat, l: Nat, t: Nat) -> Real:
    return qm_product(la(u),ce(lc(u),k),l,la(v),ce(lc(v),k),ll(v),t)
@table(2,nl(),nl(),3,11)
def lE(o: Nat, u: Nat, v: Nat, k: Nat, t: Nat) -> Real:
    return lF(u,v,k,ll(u),t) if o == 0 else real(ll(u))*(real(ll(u))-1)*lF(u,v,k,ll(u)-2,t)-2*la(u)*(2*real(ll(u))+1)*lF(u,v,k,ll(u),t)+4*la(u)**2*lF(u,v,k,ll(u)+2,t)
def lH(o: Nat, u: Nat, v: Nat, k: Nat, p: Real, x: Real) -> Real:
    return sum(lE(o,u,v,k,t)*qm_gauss_derivative(t,p,x) for t in range(ll(u)+ll(v)+2*o+1))*exp(-p*x**2)
def nh() -> Nat: ...
def sD(s: Nat) -> Nat: ...
def sJ(u: Nat) -> Nat: ...
def sR(s: Nat) -> Nat:
    return sD(s) if s < nh() else s-nh()
@table(nl())
def sI(u: Nat) -> Nat:
    return sJ(u) if la(sR(sJ(u))) == la(u) and lc(sR(sJ(u))) == lc(u) else u+nh()
@table(nh(),nh(),81)
def sP(s: Nat, r: Nat, j: Nat) -> Real:
    return lp(sR(s),sR(r))*ex(j)/(lp(sR(s),sR(r))+ex(j))
@table(3,nh(),nh(),3)
def hX(A: Nat, s: Nat, r: Nat, k: Nat) -> Real:
    return lP(sR(s),sR(r),k)-ce(A,k)
@table(3,nh(),nh(),3,81)
def hK(A: Nat, s: Nat, r: Nat, k: Nat, j: Nat) -> Real:
    return sqrt(pi/(lp(sR(s),sR(r))+ex(j)))*exp(-sP(s,r,j)*hX(A,s,r,k)**2)
@table(2,3,nl(),nl(),3,11)
def hC(o: Nat, A: Nat, u: Nat, v: Nat, k: Nat, n: Nat) -> Real:
    return sum(lE(o,u,v,k,t)*qm_gauss_coefficient(t,n,hX(A,sI(u),sI(v),k)) for t in range(ll(u)+ll(v)+2*o+1)) if n < ll(u)+ll(v)+2*o+1 else 0
@table(nh(),nh(),81,11)
def hW(s: Nat, r: Nat, j: Nat, n: Nat) -> Real:
    return (-2*sP(s,r,j))**n
@table(2,3,nl(),nl(),3,81)
def lT(o: Nat, A: Nat, u: Nat, v: Nat, k: Nat, j: Nat) -> Real:
    return hK(A,sI(u),sI(v),k,j)*sum(hC(o,A,u,v,k,n)*hW(sI(u),sI(v),j,n) for n in range(ll(u)+ll(v)+2*o+1))
def lO(u: Nat, v: Nat, k: Nat, l: Nat, m: Nat) -> Real:
    return qm_overlap(la(u),ce(lc(u),k),l,la(v),ce(lc(v),k),m)
def lW(u: Nat, i: Nat) -> Real:
    return real(ll(u))*(real(ll(u))-1) if i == 0 else -(2*la(u)*(2*real(ll(u))+1)) if i == 1 else 4*la(u)**2
@table(nl(),nl(),3)
def lD(u: Nat, v: Nat, k: Nat) -> Real:
    return sum(lW(u,i)*lO(u,v,k,ll(u)+2*i-2,ll(v)+2*j-2)*lW(v,j) for i in range(3) for j in range(3))
def tA(o: Nat, A: Nat, a: Nat, b: Nat, k: Nat, j: Nat) -> Real:
    return lT(o,A,fl(a,k),fl(b,k),k,j)
def t0(A: Nat, a: Nat, b: Nat, j: Nat) -> Real:
    return tA(0,A,a,b,0,j)*tA(0,A,a,b,1,j)*tA(0,A,a,b,2,j)
def t1(A: Nat, a: Nat, b: Nat, j: Nat) -> Real:
    return (tA(1,A,a,b,0,j)*tA(0,A,a,b,1,j)+tA(0,A,a,b,0,j)*tA(1,A,a,b,1,j))*tA(0,A,a,b,2,j)+tA(0,A,a,b,0,j)*tA(0,A,a,b,1,j)*tA(1,A,a,b,2,j)
@table(nN(),nN())
def t2(a: Nat, b: Nat) -> Real:
    return sum(prod((lD(fl(a,k),fl(b,k),k) if k == j else tA(1,0,a,b,k,0)) if k == i else (tA(1,0,b,a,k,0) if k == j else tA(0,0,a,b,k,0)) for k in range(3)) for i in range(3) for j in range(3))
@table(nN(),nN())
def mS(a: Nat, b: Nat) -> Real:
    return t0(0,a,b,0)
@table(3,nN(),nN())
def mD(A: Nat, a: Nat, b: Nat) -> Real:
    return sum(vv(A,j)*t1(A,a,b,j) for j in range(81))
@table(3,nN(),nN())
def mH(A: Nat, a: Nat, b: Nat) -> Real:
    return sum(vv(A,j)*t0(A,a,b,j) for j in range(81))-t1(0,a,b,0)/2
@table(3,nN(),nN())
def mJ(A: Nat, a: Nat, b: Nat) -> Real:
    return sum(w2(A,j)*t0(A,a,b,j) for j in range(81))-mD(A,a,b)/2-mD(A,b,a)/2+t2(a,b)/4
assert all(0 < la(fl(a,k)) and la(fl(a,k)) == la(fl(a,0)) and lc(fl(a,k)) == lc(fl(a,0)) for a in range(nN()) for k in range(3))

def nM() -> Nat: ...
def nL() -> Nat: ...
def nY() -> Nat: ...
def zr(t: Nat) -> Nat: ...
def pp(I: Nat) -> Nat: ...
def zF(t: Nat, I: Nat, k: Nat) -> Real: ...
def zC(p: Nat, q: Nat) -> Real: ...
def zN() -> Real: ...
def bE(e: Nat, p: Nat) -> Real: ...
def yY(r: Nat, e: Nat, q: Nat) -> Real: ...
def ys(r: Nat) -> Nat: ...
def lam(s: Nat) -> Real: ...
@table(3,nM()*nM(),nM()*nM())
def zZ(t: Nat, I: Nat, J: Nat) -> Real:
    return sum(zF(t,I,k)*zF(t,J,k) for k in range(zr(t))) if pp(I) == pp(J) and J <= I else 0
def z4(t: Nat, p: Nat, q: Nat, r: Nat, s: Nat) -> Real:
    return zZ(t,max(p*nM()+q,r*nM()+s),min(p*nM()+q,r*nM()+s))
def c2(p: Nat, q: Nat, r: Nat, s: Nat) -> Real:
    return z4(0,p,q,r,s)+z4(1,p,r,s,q)-2*z4(2,p,s,r,q)-z4(2,p,r,s,q)-de(q,s)*zC(p,r)+de(q,s)*(de(p,r)*zN())
@table(nM(),nM())
def c1(p: Nat, r: Nat) -> Real:
    return sum(z4(0,q,p,r,q)+z4(0,p,q,q,r)-2*z4(0,q,p,q,r)-2*z4(0,p,q,r,q)+z4(1,p,q,r,q)+3*z4(2,p,q,r,q) for q in range(nM()))+5*zC(p,r)-de(p,r)*(10*zN())
c0 = sum(4*z4(0,p,q,p,q)-2*z4(0,p,q,q,p) for p in range(nM()) for q in range(nM()))+30*zN()
def yM(s: Nat, r: Nat, e: Nat, q: Nat) -> Real:
    return yY(r,e,q) if ys(r) == s else 0
@table(nY(),nL(),nL())
def yB(r: Nat, p: Nat, q: Nat) -> Real:
    return sum(yY(r,e,q)*bE(e,p) for e in range(nL()))
def sg(r: Nat) -> Real:
    return real(1) if ys(r) == 0 else -real(1)
@table(nY(),nL(),nL())
def yF(r: Nat, p: Nat, q: Nat) -> Real:
    return yB(r,p,q)+sg(r)*yB(r,q,p)
nK = nM()*nM()+nY()
@table(nK,nK)
def wF(I: Nat, J: Nat) -> Real:
    return (c2(I//nM(),I%nM(),J//nM(),J%nM())+c2(I%nM(),I//nM(),J%nM(),J//nM()) if J < nM()*nM() else 0) if I < nM()*nM() else -de(I,J)
assert psd(nM(),lambda p,q: zC(p,q)) and 0 <= zN() and nM() <= nL()
assert all(ys(r) < 2 for r in range(nY())) and 0 < lam(1) and lam(1) <= lam(0) and 6*lam(0)+4*lam(1) <= 1
assert all(psd(nY(),lambda r,t: lam(s)*de(r,t)-sum(yM(s,r,e,q)*yM(s,t,e,q) for e in range(nL()) for q in range(nL()))) for s in range(2))

def nn() -> Nat: ...
def oO(p: Nat, a: Nat) -> Real: ...
def xU(A: Nat, i: Nat, a: Nat) -> Real: ...
def xV(A: Nat, k: Nat, a: Nat) -> Real: ...
def xA(A: Nat, k: Nat, a: Nat) -> Real: ...
def xC(k: Nat, p: Nat) -> Real: ...
def et(A: Nat) -> Real: ...
def oX(p: Nat, a: Nat) -> Real:
    return oO(p,a) if a < nn() else 0
kk = nL()+90
@table(3,kk,nN())
def aA(A: Nat, k: Nat, a: Nat) -> Real:
    return (sum(xC(k,p)*oX(p,a) for p in range(nL()))-al(1)*xA(0,k,a)-al(2)*xA(1,k,a))/al(0) if A == 0 else xA(A-1,k,a)
@table(3,kk,nN())
def hV(A: Nat, k: Nat, a: Nat) -> Real:
    return sum(mH(A,a,b)*xV(A,k,b) for b in range(nN()))
@table(3,kk,nN())
def jV(A: Nat, k: Nat, a: Nat) -> Real:
    return sum(mJ(A,a,b)*xV(A,k,b) for b in range(nN()))
@table(3,kk,nN())
def hA(A: Nat, k: Nat, a: Nat) -> Real:
    return sum(mH(A,a,b)*aA(A,k,b) for b in range(nN()))
@table(3,kk,nN())
def sA(A: Nat, k: Nat, a: Nat) -> Real:
    return sum(mS(a,b)*aA(A,k,b) for b in range(nN()))
@table(3,30,nN())
def hU(A: Nat, k: Nat, a: Nat) -> Real:
    return sum(mH(A,a,b)*xU(A,k,b) for b in range(nN()))
@table(3,30,kk)
def rY(A: Nat, i: Nat, k: Nat) -> Real:
    return de(k,nL()+(30*A+i))-sum(xU(A,i,a)*hV(A,k,a) for a in range(nN()))
@table(3,kk,kk)
def eB(A: Nat, k: Nat, l: Nat) -> Real:
    return sum(xV(A,k,a)*hV(A,l,a) for a in range(nN()))+1/et(A)*(sum(xV(A,k,a)*jV(A,l,a) for a in range(nN()))-2*sum(xV(A,k,a)*hA(A,l,a) for a in range(nN()))+sum(aA(A,k,a)*sA(A,l,a) for a in range(nN())))+sum(rY(A,i,k)*rY(A,i,l) for i in range(30))
def a1(p: Nat, q: Nat) -> Real:
    return (c1(p,q) if p < nM() and q < nM() else 0)+sum(bE(e,p)*bE(e,q) for e in range(nL()))
@table(nL(),nn())
def sO(p: Nat, a: Nat) -> Real:
    return sum(mS(a,b)*oO(p,b) for b in range(nn()))
@table(nL(),nL())
def oS(p: Nat, q: Nat) -> Real:
    return sum(oO(p,a)*sO(q,a) for a in range(nn()))
assert nn() <= nN() and all(0 < et(A) for A in range(3))
assert psd(2*nL(),lambda p,q: de(p,q)-de(p%2,q%2)*oS(p//2,q//2))
assert all(psd(30,lambda i,j: -sum(xU(A,i,a)*hU(A,j,a) for a in range(nN()))-de(i,j)) for A in range(3))
assert psd(kk,lambda k,l: 2*(xC(k,l) if l < nL() else 0)-sum(al(A)*eB(A,k,l) for A in range(3))-(a1(k,l) if k < nL() and l < nL() else 0))

def n0() -> Nat: ...
def nE() -> Nat: ...
def nU() -> Nat: ...
def ua(u: Nat) -> Nat: ...
def ub(u: Nat) -> Nat: ...
def pa(P: Nat) -> Nat: ...
def pb(P: Nat) -> Nat: ...
def pu(P: Nat, k: Nat) -> Nat: ...
def px(a: Nat, b: Nat) -> Nat: ...
def po(q: Nat) -> Nat: ...
def py(r: Nat) -> Nat: ...
def pr(a: Nat) -> Nat:
    return 0 if a < n0() else 1
def ln(z: Nat) -> Nat:
    return n0() if z%2 == 0 else nn()-n0()
def ix(z: Nat, k: Nat) -> Nat:
    return k if z%2 == 0 else n0()+k
def eH(u: Nat, v: Nat, k: Nat, p: Real, x: Real) -> Real:
    @table(ll(ua(u))+ll(ub(u))+ll(ua(v))+ll(ub(v))+1)
    def dd(t: Nat) -> Real:
        return qm_gauss_derivative(t,p,x)
    return sum(lE(0,ua(u),ub(u),k,t)*sum(lE(0,ua(v),ub(v),k,s)*(dd(t+s) if s%2 == 0 else -dd(t+s)) for s in range(ll(ua(v))+ll(ub(v))+1)) for t in range(ll(ua(u))+ll(ub(u))+1))*exp(-p*x**2)
def eP(u: Nat, v: Nat, k: Nat, p: Real, q: Real, c: Real) -> Real:
    return sqrt(pi/(p+q))*sqrt(pi/(p*q/(p+q)+c))*eH(u,v,k,p*q/(p+q)*c/(p*q/(p+q)+c),lP(ua(u),ub(u),k)-lP(ua(v),ub(v),k))
def e1(u: Nat, v: Nat, k: Nat, j: Nat) -> Real:
    return eP(u,v,k,lp(ua(u),ub(u)),lp(ua(v),ub(v)),fe(j))
@table(nU(),nU()+1,3,8)
def eT(u: Nat, v: Nat, k: Nat, j: Nat) -> Real:
    return e1(u,v,k,j) if v <= u else e1(u,v-1,k,8+j)
def eL(P: Nat, Q: Nat, k: Nat, j: Nat) -> Real:
    return eT(max(pu(P,k),pu(Q,k)),min(pu(P,k),pu(Q,k)),k,j) if j < 8 else eT(min(pu(P,k),pu(Q,k)),max(pu(P,k),pu(Q,k))+1,k,j-8)
def eD(P: Nat, Q: Nat) -> Real:
    return sum(fc(j)*(eL(P,Q,0,j)*eL(P,Q,1,j)*eL(P,Q,2,j)) for j in range(16))
@table(nE(),nE()+1)
def gT(P: Nat, Q: Nat) -> Real:
    return eD(P,Q) if Q <= P else eD(nE()+P,nE()+Q-1)
def gL(P: Nat, Q: Nat) -> Real:
    return gT(max(P,Q),min(P,Q)) if P < nE() else gT(min(P,Q)-nE(),max(P,Q)-nE()+1)
nP = nn()*(nn()+1)//2
assert n0() <= nn() and all(px(a,b) < nP and (pa(px(a,b)) == a and pb(px(a,b)) == b or pa(px(a,b)) == b and pb(px(a,b)) == a) and (0 if px(a,b) < nE() else 1) == (pr(a)+pr(b))%2 for a in range(nn()) for b in range(nn()))
assert all(pa(P) < nn() and pb(P) < nn() and all(ua(pu(P,k)) == fl(pa(P),k) and ub(pu(P,k)) == fl(pb(P),k) for k in range(3)) for P in range(nP))
assert all(eL(P,nE()+Q,2,j) == 0 for P in range(nE()) for Q in range(nP-nE()) for j in range(16))
def pq(P: Nat) -> Nat:
    return 0 if P < nE() else 1
@table(nP,n0(),nM())
def g1T(P: Nat, k: Nat, q: Nat) -> Real:
    return sum(gL(P,px(ix(pq(P)+po(q),k),ix(po(q),d)))*oO(q,ix(po(q),d)) for d in range(ln(po(q)))) if k < ln(pq(P)+po(q)) else 0
@table(nP,nM(),nM())
def g2T(P: Nat, q: Nat, s: Nat) -> Real:
    return sum(oO(q,ix(pq(P)+po(s),k))*g1T(P,k,s) for k in range(ln(pq(P)+po(s)))) if (pq(P)+po(s))%2 == po(q)%2 else 0
@table(nM(),nM(),nn(),nM())
def g3T(q: Nat, s: Nat, a: Nat, r: Nat) -> Real:
    return sum(g2T(px(a,ix(po(r),c)),q,s)*oO(r,ix(po(r),c)) for c in range(ln(po(r))))
@table(nY(),nL(),nn())
def zH(r: Nat, p: Nat, b: Nat) -> Real:
    return sum(yF(r,p,q)*oO(q,b) for q in range(nL()))
@table(nY(),nn(),nn())
def zA(r: Nat, a: Nat, b: Nat) -> Real:
    return sum(oO(p,a)*zH(r,p,b) for p in range(nL()))
assert all(pr(a) == po(q)%2 or oO(q,a) == 0 for q in range(nM()) for a in range(nn())) and all(pr(b) == (py(r)+pr(a))%2 or zA(r,a,b) == 0 for r in range(nY()) for a in range(nn()) for b in range(nn()))
@table(nn(),nn(),nY())
def gY(a: Nat, b: Nat, r: Nat) -> Real:
    return 0 if a < b else sum(gL(px(a,c),px(b,ix(py(r)+pr(c),d)))*zA(r,c,ix(py(r)+pr(c),d)) for c in range(nn()) for d in range(ln(py(r)+pr(c)))) if pr(b) == (py(r)+pr(a))%2 else 0
@table(nY(),nn(),nn())
def gZ(r: Nat, a: Nat, b: Nat) -> Real:
    return sg(r)*gY(b,a,r) if a < b else gY(a,b,r)
@table(nY(),nn(),nM())
def gH(r: Nat, a: Nat, q: Nat) -> Real:
    return sum(oO(q,b)*gZ(r,a,b) for b in range(nn()))
@table(nK,nY())
def gX(I: Nat, r: Nat) -> Real:
    return sum(oO(I//nM(),a)*gH(r,a,I%nM()) for a in range(nn())) if I < nM()*nM() else sum(zA(I-nM()*nM(),a,b)*gZ(r,a,b) for a in range(nn()) for b in range(nn()))
@table(nK,nK)
def gG(I: Nat, J: Nat) -> Real:
    return (sum(oO(I//nM(),a)*g3T(I%nM(),J%nM(),a,J//nM()) for a in range(nn())) if I < nM()*nM() else gX(J,I-nM()*nM())) if J < nM()*nM() else gX(I,J-nM()*nM())

assert all(pp(I) == pp(J) or gG(I,J) == 0 and wF(I,J) == 0 for I in range(nK) for J in range(nK))
@table(nK,nK)
def wG(J: Nat, I: Nat) -> Real:
    return sum(wF(I,k)*gG(J,k) for k in range(nK)) if pp(I) == pp(J) else 0
@table(nK,nK)
def gW(I: Nat, J: Nat) -> Real:
    return sum(gG(I,k)*wG(J,k) for k in range(nK)) if pp(I) == pp(J) else 0
assert psd(nK,lambda I,J: gG(I,J)-gW(I,J)-(0.0000000001 if I == J else 0))
assert all(0 <= kc(j+1) for j in range(80)) and sum(al(A) for A in range(3))+56*dl() <= 1
def kR(A: Nat, B: Nat) -> Real:
    return sum(kc(j)*exp(-ex(j)*sum((ce(A,k)-ce(B,k))**2 for k in range(3))) for j in range(81))
low = 6*sum(ro(A)-al(A)*et(A) for A in range(3))-3*sum(kc(j) for j in range(81))-sum(qq(A)*kR(A,B)*qq(B) for A in range(3) for B in range(3))/2+kc(0)*(6-sum(qq(A) for A in range(3)))**2/2+nR(0.83)-c0

def uN(g: Nat) -> Nat: ...
def uG() -> Nat: ...
def uP(g: Nat, a: Nat, i: Nat) -> Real: ...
def uD(g: Nat, i: Nat) -> Real: ...
def uB(g: Nat) -> Real: ...
def uA(g: Nat, a: Nat, i: Nat, j: Nat) -> Real:
    return uP(g,a,6*max(i,j)+min(i,j))
def uS(g: Nat, a: Nat, i: Nat, k: Nat) -> Real:
    return uP(g,a,36+2*i+k) if k < 2 else 0
@table(36,6)
def uQ(p: Nat, i: Nat) -> Nat:
    return qm_perm(6,3,p,i)
uTiny = 0.00000001
def uI(u: Real, p: Real) -> Real:
    return erf(1/sqrt(u)*sqrt(p))/sqrt(p) if uTiny < p and 0 < u else qm_avg_inv(u,p)
def uE(g: Nat, a: Nat, b: Nat, p: Nat, w: Nat) -> Real:
    @table(6,6)
    def A(i: Nat, j: Nat) -> Real:
        return uA(g,a,i,j)
    @table(6,6)
    def B(i: Nat, j: Nat) -> Real:
        return uA(g,b,uQ(p,i),uQ(p,j))
    @table(6,3)
    def s(i: Nat, j: Nat) -> Real:
        return uS(g,a,i,j)
    @table(6,3)
    def t(i: Nat, j: Nat) -> Real:
        return uS(g,b,uQ(p,i),j)
    @table(6,6)
    def C0(i: Nat, j: Nat) -> Real:
        return A(i,j)+B(i,j)
    @table(6,6)
    def C1(i: Nat, j: Nat) -> Real:
        return qm_eliminate(0,i,j,C0(i,j),C0(i,0),C0(0,j),C0(0,0))
    @table(6,6)
    def C2(i: Nat, j: Nat) -> Real:
        return qm_eliminate(1,i,j,C1(i,j),C1(i,1),C1(1,j),C1(1,1))
    @table(6,6)
    def C3(i: Nat, j: Nat) -> Real:
        return qm_eliminate(2,i,j,C2(i,j),C2(i,2),C2(2,j),C2(2,2))
    @table(6,6)
    def C4(i: Nat, j: Nat) -> Real:
        return qm_eliminate(3,i,j,C3(i,j),C3(i,3),C3(3,j),C3(3,3))
    @table(6,6)
    def C5(i: Nat, j: Nat) -> Real:
        return qm_eliminate(4,i,j,C4(i,j),C4(i,4),C4(4,j),C4(4,4))
    @table(6,6)
    def C6(i: Nat, j: Nat) -> Real:
        return qm_eliminate(5,i,j,C5(i,j),C5(i,5),C5(5,j),C5(5,5))
    @table(6,3)
    def v(i: Nat, j: Nat) -> Real:
        return sum(A(i,l)*s(l,j)+B(i,l)*t(l,j) for l in range(6))
    @table(6,3)
    def m(i: Nat, j: Nat) -> Real:
        return sum(C6(i,l)*v(l,j) for l in range(6))
    @table(6,3)
    def r(i: Nat, j: Nat) -> Real:
        return sum(A(i,l)*(m(l,j)-s(l,j)) for l in range(6))
    return exp(sum((s(i,k)-t(i,k))*r(i,k) for i in range(6) for k in range(3)))*sqrt(pi**6/(C0(0,0)*C1(1,1)*C2(2,2)*C3(3,3)*C4(4,4)*C5(5,5)))**3*(
      sum(3*sum(A(i,j)*sum(C6(j,l)*B(i,l) for l in range(6)) for j in range(6))-2*sum(r(i,k)**2 for k in range(3)) for i in range(6))-uD(g,1) if w == 0 else
      sum(sum(uI(C6(i,i)-C6(i,j)-C6(j,i)+C6(j,j),sum((m(i,k)-m(j,k))**2 for k in range(3))) for j in range(i))-sum(nZ(j)*uI(C6(i,i),sum((m(i,k)-uD(g,0)*nX(j,k))**2 for k in range(3))) for j in range(3)) for i in range(6))+nR(uD(g,0))-uD(g,2))
def uT(g: Nat, w: Nat) -> Real:
    @table(uN(g),uN(g))
    def e(a: Nat, b: Nat) -> Real:
        return 0 if a < b else (1 if a == b else 2)*(uP(g,a,48)*sum(qm_perm_sign(6,3,p)*uE(g,a,b,p,w) for p in range(36))*uP(g,b,48))
    return sum(e(a,b) for a in range(uN(g)) for b in range(uN(g)))
def uCut() -> Real: ...
def uJ(y: Real, u: Real, p: Real) -> Real:
    return uI(u,p) if uCut() < abs(y) else 2/sqrt(pi*u) if 0 < y else 0
# Left out here: 47 repetitive lines, which define uF.

def uW(g: Nat, w: Nat) -> Real:
    @table(uN(g),uN(g))
    def e(a: Nat, b: Nat) -> Real:
        return 0 if a < b else sum(uF(g,a,b,p,w,(1 if a == b else 2)*(uP(g,a,48)*qm_perm_sign(6,3,p)*uP(g,b,48))) for p in range(36))
    return sum(e(a,b) for a in range(uN(g)) for b in range(uN(g)))
uU = -17.77025
assert 0 < uG() and uB(0) <= 0.83 and 1.2 <= uB(uG())
assert all(psd(6,lambda i,j: uA(g,a,i,j)-(0.00001 if i == j else 0)) for g in range(uG()) for a in range(uN(g)))
assert all(0 < uD(g,0) and 0 < uD(g,1) and 0 < uB(g) and all(uD(g,1)*(uD(g,0)/uB(g+k))**2+uD(g,2)*(uD(g,0)/uB(g+k)) <= uU for k in range(2)) for g in range(uG()))
assert all(uW(g,0) < 0 and show(uW(g,1)) < 0 for g in range(uG()))

assert -18.03174 <= show(low)
```

The certificate's arrays, by value or by size: ex: 81; g1: 81; vg: 81; kc: 81; fe: 16; fc: 16; w2: 3 × 81; al = [0.5714032407272446, 0.14285081018181114, 0.2857016203636223]; qq = [2.9999999999999996, 1.1, 1.9]; ro = [-0.20341604168649685, -0.01999004160130538, -0.05167327291016521]; zp = [7.003810470004539, 7.003810470004539, 7.003810470004539]; bb = [0.006919968238513939, 0.020271180863400014, 0.009760500415796809]; dl = 7.915052659362701e-07; ms: 267; mn = 266; nN = 881; nl = 251; fl: 881 × 3; lc: 251; ll: 251; la: 251; nM = 40; nL = 152; nY = 24; bE: 152 × 152; yY: 24 × 152 × 152; ys = [0, 0, 0, 0, 0, 0, 0, 0, 0, 0, 0, 1, 1, 1, 1, 1, 1, 1, 1, 1, 1, 1, 1, 1]; py = [0, 0, 0, 0, 0, 0, 0, 0, 0, 1, 1, 0, 0, 0, 0, 0, 0, 0, 0, 0, 0, 1, 1, 1]; lam = [0.11999999999899999, 0.069999999999]; nn = 156; oO: 152 × 156; po: 152; et = [0.2710805093700845, 0.2710805093700845, 0.2710805093700845]; n0 = 108; xU: 3 × 30 × 881; xV: 3 × 242 × 881; xA: 2 × 242 × 881; xC: 242 × 152; nE = 7062; nU = 1126; ua: 1126; ub: 1126; pa: 12246; pb: 12246; pu: 14125 × 3; px: 156 × 156; sJ: 251; nh = 124; sD: 124; zr = [9, 91, 97]; pp: 1624; zF: 3 × 1600 × 1300; zC: 40 × 40; zN = 0.20025867917496687; uP: 6 × 400 × 49; uN = [161, 161, 133, 130, 135, 143]; uD: 6 × 3; uB: 7; uCut = 5e-05; uG = 6.

The calls to `show` printed:

```text
[-6.024419060612806204599856 +/- 1.41e-16]
[-6.024419057797459341940190 +/- 1.51e-16]
[-6.024419057094647439745732 +/- 1.52e-16]
[-6.024419059701927726691988 +/- 1.89e-16]
[-6.024419059605326145290863 +/- 2.28e-16]
[-6.024419059424118474190891 +/- 2.47e-16]
[-18.03172422365689612119423 +/- 5.43e-24]
```

## Proof

Comments that start with `-->` or `/->` are Lean's own output: what is new in the first goal and its hypotheses before the next tactic, apart from very long entries. In them, … is a subterm that hasn't changed since that goal or hypothesis was last shown.

```lean
-- Left out here: 1495 repetitive declarations (Config, unit, unitOf, …, trial_internal).
section
open QM Numerics Finset
noncomputable def nuc (t : ℝ) (a : ℕ) : Space := !₂[t*nX a 0,t*nX a 1,t*nX a 2]
lemma nuc_ap (t a) (k : Fin 3) : nuc t a k = t*nX a k := by fin_cases k <;> rfl
lemma dil (t) : dilated t nuclei = nucleiOf 3 nZ fun a k => t*nX a k := by
  rw [show nuclei = nucleiOf 3 nZ nX from rfl]
  simp only [dilated,nucleiOf,List.map_map]
  refine List.map_congr_left fun a _ => Prod.ext rfl ?_
  ext k; fin_cases k <;> rfl
lemma dilR (t) : nuclearRepulsion (dilated t nuclei) = nR t := by
  rw [dil,nuclearRepulsion_nucleiOf]; /-> ⊢ ∑ a ∈ range 3, ∑ b ∈ range a, nZ a * nZ b / √(∑ k ∈ range 3, (t * nX a k - t * nX b k) ^ 2) = nR t -/ rfl
lemma dilS (t) (f : ℝ × Space → ℝ) : ((dilated t nuclei).map f).sum = ∑ a ∈ range 3, f (nZ a,nuc t a) := by
  rw [dil,sum_nucleiOf]; /-> ⊢ ∑ a ∈ range 3, f (nZ a, !₂[t * nX a 0, t * nX a 1, t * nX a 2]) = ∑ a ∈ range 3, f (nZ a, nuc t a) -/ rfl
lemma tri (n : ℕ) (f : ℕ → ℕ → ℝ) (h : ∀ a<n, ∀ b<n, f a b = f b a) :
    ∑ a ∈ range n, ∑ b ∈ range n, f a b = ∑ a ∈ range n, ∑ b ∈ range n, if a<b then 0 else (if a=b then 1 else 2)*f a b := by
  have k (g : ℕ → ℕ → ℝ) : ∑ a ∈ range n, ∑ b ∈ range n, g a b = ∑ a ∈ range n, ∑ b ∈ range n, (g a b+g b a)/2 := by
    simp only [← sum_div,sum_add_distrib]; rw [sum_comm (f:=fun a b => g b a)]; /-> ⊢ ∑ a ∈ range n, ∑ b ∈ range n, g a b = (∑ x ∈ range n, ∑ x_1 ∈ range n, g x x_1 + ∑ y ∈ range n, ∑ x ∈ range n, g y x) / 2 -/ ring
  symm; rw [k]
  --> ⊢ ∑ a ∈ range n, ∑ b ∈ range n, ((if a < b then 0 else (if a = b then 1 else 2) * f a b) + if b < a then 0 else (if b = a then 1 else 2) * f b a) / 2 = ∑ a ∈ range n, ∑ b ∈ range n, f a b
  refine sum_congr rfl fun a ha => sum_congr rfl fun b hb => ?_
  --> a : ℕ;  ha : a ∈ range n;  b : ℕ;  hb : b ∈ range n
  --> ⊢ ((if a < b then 0 else (if a = b then 1 else 2) * f a b) + if b < a then 0 else (if b = a then 1 else 2) * f b a) / 2 = f a b
  rw [h a (mem_range.1 ha) b (mem_range.1 hb)]
  --> ⊢ ((if a < b then 0 else (if a = b then 1 else 2) * f b a) + …) / 2 = f b a
  split_ifs <;> first | omega | ring
end

-- Module Pt
def Pt.Facts : Prop :=
  (((Numerics.«ex» (0 : ℕ)) = (0 : ℝ)) ∧ ((∀ «j» : ℕ, «j» < (81 : ℕ) → ((0 : ℝ) ≤ (Numerics.«ex» «j»))) ∧ ((∀ «j» : ℕ, «j» < (16 : ℕ) → ((0 : ℝ) ≤ (Numerics.«fe» «j»))) ∧ ((∀ «A» : ℕ, «A» < (3 : ℕ) → (((0 : ℝ) < (Numerics.«al» «A»)) ∧ (((0 : ℝ) < (Numerics.«bb» «A»)) ∧ ((0 : ℝ) < (Numerics.«zp» «A»))))) ∧ (((0 : ℝ) < (Numerics.«dl»)) ∧ (((Numerics.«ms» (0 : ℕ)) = (0 : ℝ)) ∧ (((Numerics.«ms» (Numerics.«mn»)) = (0 : ℝ)) ∧ ((0 : ℕ) < (Numerics.«mn»))))))))) ∧
  (∀ «t» : ℕ, «t» < (6 : ℕ) → (∀ «A» : ℕ, «A» < (3 : ℕ) → (∀ «i» : ℕ, «i» < (Numerics.«mn») → ((0 : ℝ) ≤ ((Numerics.«pT» «t» «A» «i» (0 : ℕ)) + (∑ «k» ∈ Finset.range (13 : ℕ), (min (0 : ℝ) (Numerics.«pT» «t» «A» «i» («k» + (1 : ℕ)))))))))) ∧
  True
section
open QM Numerics Finset
noncomputable section
namespace B
lemma sc {V} [AddCommMonoid V] {n} {f g : ℕ → V} (h : ∀ i<n, f i=g i) : ∑ i ∈ range n, f i = ∑ i ∈ range n, g i := sum_congr rfl fun i hi => h i (mem_range.1 hi)
lemma sz {n} {f : ℕ → ℝ} (h : ∀ i<n, f i=0) : ∑ i ∈ range n, f i = 0 := sum_eq_zero fun i hi => h i (mem_range.1 hi)
def GS (c : ℕ → ℝ) (r : ℝ) := ∑ j ∈ range 81, c j*Real.exp (-ex j*r^2)
def FF (r : ℝ) := ∑ j ∈ range 16, fc j*Real.exp (-fe j*r^2)
def pot (c : ℕ → ℝ) (A : ℕ) (x : Space) := GS c ‖x-nuc 0.83 A‖
lemma mg2 {r a : ℝ} {n} (c : ℝ) (ha : 0≤a) : Minorant r n (fun x => c*Real.exp (-a*x^2)) (bG c a n) := by
  unfold bG
  by_cases h : a=0
  · simp [Minorant,h]
  · simp only [h,if_false]; exact minorant_gaussian c ha
lemma pT_eq (t A i k) : pT t A i k=pP t A (ms i) (ms (i+1)) k := by
  rw [pT]; split_ifs with c; swap; /-> c : ¬(k < 13 ∧ ms i < ms (i + 1))  ⊢ pP t A (ms i) (ms (i + 1)) k = pP t A (ms i) (ms (i + 1)) k -/ rfl
  --> c : k < 13 ∧ ms i < ms (i + 1)
  --> ⊢ qm_below_poles (pY t) (pZ t) 13 (ms i) (ms (i + 1)) k + qm_below_shell (pD t A) (2 * bb A) 13 (ms i) (ms (i + 1)) k + ∑ j ∈ range 81, bG (pS t A j) (ex j) 13 (ms i) (ms (i + 1)) k + (∑ l ∈ range (pN t), Real.exp (-pA t A l * ms i ^ 2) * ∑ j ∈ range 81, pX t A k l j * pE i j) * ((ms (i + 1) ^ 2 - ms i ^ 2) ^ k / ↑k.factorial) = pP t A (ms i) (ms (i + 1)) k
  rw [pP,sum_mul]; refine congrArg _ (sc fun l hl => ?_)
  --> l : ℕ;  hl : l < pN t
  --> ⊢ (Real.exp (-pA t A l * ms i ^ 2) * …) * … = ∑ j ∈ range 81, bG (pC t A l * pQ t A j) (pA t A l + ex j) 13 (ms i) (ms (i + 1)) k
  rw [mul_sum,sum_mul]; refine sc fun j _ => ?_
  --> j : ℕ;  x✝ : j < 81  ⊢ Real.exp (-pA t A l * ms i ^ 2) * (pX t A k l j * pE i j) * … = …
  have e (x a) : bG x a 13 (ms i) (ms (i+1)) k=qm_below_gaussian x a 13 (ms i) (ms (i+1)) k := by
    unfold bG; /-> ⊢ (if a = 0 then if k = 0 then x else 0 else …) = qm_below_gaussian x a 13 (ms i) (ms (i + 1)) k -/ split_ifs with p q <;> simp [qm_below_gaussian,qm_cell, *]
  rw [e]; simp only [qm_below_gaussian,qm_cell,pE,pX,c,hl,if_true,neg_add,add_mul,Real.exp_add]; /-> ⊢ Real.exp (-pA t A l * ms i ^ 2) * (pC t A l * pQ t A j * (-pA t A l + -ex j) ^ k * Real.exp (-ex j * ms i ^ 2)) * … = pC t A l * pQ t A j * (-pA t A l + -ex j) ^ k * (Real.exp (-pA t A l * ms i ^ 2) * Real.exp (-ex j * ms i ^ 2)) * (ms (i + 1) ^ 2 - ms i ^ 2) ^ k / ↑k.factorial -/ ring
variable (h : Pt.Facts)
include h
lemma gde (r : ℝ) : ∑ j ∈ range 81, de j 0*Real.exp (-ex j*r^2)=1 := by simp [de,h.1.1]
lemma pw (t A) (ht : t<6) (hA : A<3) {r : ℝ} (hr : 0<r) : 0 ≤ pY t/r^2+pZ t/r+pD t A*r^2*Real.exp (-(2*bb A)*r^2)+GS (pS t A) r+(∑ i ∈ range (pN t), pC t A i*Real.exp (-pA t A i*r^2))*GS (pQ t A) r := by
  obtain ⟨⟨-,e,f,a,d,m0,m1,m⟩,c,-⟩ := h
  --> e : ∀ j < 81, 0 ≤ ex j;  f : ∀ j < 16, 0 ≤ fe j;  a : ∀ A < 3, 0 < al A ∧ 0 < bb A ∧ 0 < zp A
  --> d : 0 < dl;  m0 : ms 0 = 0;  m1 : ms mn = 0;  m : 0 < mn
  --> c : ∀ t < 6, ∀ A < 3, ∀ i < mn, 0 ≤ pT t A i 0 + ∑ k ∈ range 13, min 0 (pT t A i (k + 1))
  have b : 0<2*bb A := by linarith [(a A hA).2.1]
  have p (i) (hi : i<pN t) : 0≤pA t A i := by
    unfold pA; unfold pN at hi; /-> hi : i < if t < 2 then 0 else if t < 4 then 16 else if t = 4 then 81 else 1  ⊢ 0 ≤ if t < 4 then fe i else if t = 4 then ex i else 2 * bb A -/ split_ifs at hi ⊢ <;> first | omega | exact b.le | exact e i hi | exact f i hi
  have := Minorant.le (g:=ms) (n:=13) ((((minorant_poles (pY t) (pZ t) (by unfold pY pZ; split_ifs <;> simp [d])).add (minorant_shell (pD t A) b)).add (.sum fun j hj => mg2 (pS t A j) (e j hj))).add (.sum fun i hi => .sum fun j hj => mg2 (pC t A i*pQ t A j) (add_nonneg (p i hi) (e j hj)))) (by have := c t ht A hA; simp only [pT_eq] at this; exact this) m m0.ge hr (m0.le.trans hr.le) (.inl m1)
  --> this : 0 ≤ pY t / r ^ 2 + pZ t / r + pD t A * r ^ 2 * Real.exp (-(2 * bb A) * r ^ 2) + ∑ j ∈ range 81, pS t A j * Real.exp (-ex j * r ^ 2) + ∑ j ∈ range (pN t), ∑ j_1 ∈ range 81, pC t A j * pQ t A j_1 * Real.exp (-(pA t A j + ex j_1) * r ^ 2)
  refine this.trans_eq (congrArg _ ?_)
  --> ⊢ ∑ j ∈ range (pN t), ∑ j_1 ∈ range 81, pC t A j * pQ t A j_1 * Real.exp (-(pA t A j + ex j_1) * r ^ 2) = …
  rw [GS,sum_mul_sum]
  --> ⊢ … = ∑ i ∈ range (pN t), ∑ j ∈ range 81, … * (pQ t A j * Real.exp (-ex j * r ^ 2))
  exact sc fun i _ => sc fun j _ => by rw [neg_add,add_mul,Real.exp_add]; /-> i : ℕ;  x✝¹ : i < pN t;  j : ℕ;  x✝ : j < 81  ⊢ pC t A i * pQ t A j * (Real.exp (-pA t A i * r ^ 2) * Real.exp (-ex j * r ^ 2)) = … -/ ring
macro "pws" h:ident t:ident : tactic => `(tactic| simp only [GS,FF,pY,pZ,pD,pS,pN,pC,pA,pQ,Nat.reduceEqDiff,Nat.reduceLT,↓reduceIte,one_ne_zero,zero_ne_one,sum_range_zero,sum_range_one,zero_mul,zero_div,sum_const_zero,add_zero,zero_add,neg_mul _ (Real.exp _),sub_mul,sum_neg_distrib,sum_sub_distrib,mul_assoc _ _ (Real.exp _),← mul_sum,gde $h,neg_div] at $t:ident ⊢)
lemma p0 {r : ℝ} (hr : 0<r) : GS g1 r ≤ 1/r := by
  have t := pw h 0 0 (by simp) (by simp) hr; pws h t; /-> t : 0 ≤ 1 / r + -∑ x ∈ range 81, g1 x * Real.exp (-ex x * r ^ 2)  ⊢ ∑ j ∈ range 81, g1 j * Real.exp (-ex j * r ^ 2) ≤ 1 / r -/ linarith
lemma p1 {r : ℝ} (hr : 0<r) : 1/r ≤ dl/r^2+GS vg r := by
  have t := pw h 1 0 (by simp) (by simp) hr; pws h t; /-> t : 0 ≤ dl / r ^ 2 + -(1 / r) + ∑ x ∈ range 81, vg x * Real.exp (-ex x * r ^ 2)  ⊢ 1 / r ≤ dl / r ^ 2 + ∑ j ∈ range 81, vg j * Real.exp (-ex j * r ^ 2) -/ linarith
lemma p2 {r : ℝ} (hr : 0<r) : 0 ≤ FF r := by
  have t := pw h 2 0 (by simp) (by simp) hr; pws h t; /-> t : 0 ≤ (∑ x ∈ range 16, fc x * Real.exp (-fe x * r ^ 2)) * 1  ⊢ 0 ≤ ∑ j ∈ range 16, fc j * Real.exp (-fe j * r ^ 2) -/ linarith
lemma p3 {r : ℝ} (hr : 0<r) : 1 ≤ FF r*(1/r-GS kc r) := by
  have : 1≤FF r*(GS g1 r-GS kc r) := by
    have t := pw h 3 0 (by simp) (by simp) hr; pws h t; /-> t : 0 ≤ -1 + (∑ x ∈ range 16, fc x * Real.exp (-fe x * r ^ 2)) * (∑ x ∈ range 81, g1 x * Real.exp (-ex x * r ^ 2) - ∑ x ∈ range 81, kc x * Real.exp (-ex x * r ^ 2))  ⊢ 1 ≤ (∑ j ∈ range 16, fc j * Real.exp (-fe j * r ^ 2)) * (∑ j ∈ range 81, g1 j * Real.exp (-ex j * r ^ 2) - ∑ j ∈ range 81, kc j * Real.exp (-ex j * r ^ 2)) -/ linarith
  nlinarith [p2 h hr,p0 h hr]
lemma p4 {A} (hA : A<3) {r : ℝ} (hr : 0<r) : GS (vv A) r^2 ≤ GS (w2 A) r := by
  have t := pw h 4 A (by simp) hA hr; pws h t; /-> t : 0 ≤ ∑ x ∈ range 81, w2 A x * Real.exp (-ex x * r ^ 2) + (∑ x ∈ range 81, vv A x * Real.exp (-ex x * r ^ 2)) * -∑ x ∈ range 81, vv A x * Real.exp (-ex x * r ^ 2)  ⊢ (∑ j ∈ range 81, vv A j * Real.exp (-ex j * r ^ 2)) ^ 2 ≤ ∑ j ∈ range 81, w2 A j * Real.exp (-ex j * r ^ 2) -/ linarith
lemma p5 {A} (hA : A<3) {r : ℝ} (hr : 0<r) : Real.exp (-(2*bb A)*r^2)*(3*bb A+zp A^2/50-2*bb A^2*r^2-zp A*(1/r)) ≤ GS (vv A) r := by
  have z := (h.1.2.2.2.1 A hA).2.2
  --> z : 0 < zp A
  grw [← p0 h hr]
  --> ⊢ Real.exp (-(2 * bb A) * r ^ 2) * (… - zp A * GS g1 r) ≤ GS (vv A) r
  have t := pw h 5 A (by simp) hA hr; pws h t; /-> t : 0 ≤ 2 * bb A ^ 2 * (r ^ 2 * Real.exp (-(2 * bb A) * r ^ 2)) + ∑ x ∈ range 81, vv A x * Real.exp (-ex x * r ^ 2) + 1 * Real.exp (-(2 * bb A) * r ^ 2) * (zp A * ∑ i ∈ range 81, g1 i * Real.exp (-ex i * r ^ 2) - (3 * bb A + zp A ^ 2 / 50) * 1)  ⊢ Real.exp (-(2 * bb A) * r ^ 2) * (… - zp A * ∑ j ∈ range 81, g1 j * Real.exp (-ex j * r ^ 2)) ≤ ∑ j ∈ range 81, vv A j * Real.exp (-ex j * r ^ 2) -/ linarith
lemma gvv (A r) : GS (vv A) r = -nZ A/al A*GS vg r+qq A/al A*GS kc r-ro A/al A := by
  simp only [GS,vv,add_mul,sub_mul,sum_add_distrib,sum_sub_distrib,mul_assoc,← mul_sum,gde h,mul_one]
lemma tpot (c A) : Tempered (pot c A) := by
  unfold pot GS
  --> ⊢ Tempered fun x => ∑ j ∈ range 81, c j * Real.exp (-ex j * ‖x - nuc 0.83 A‖ ^ 2)
  refine Tempered.sum _ fun j hj => ?_
  --> j : ℕ;  hj : j ∈ range 81  ⊢ Tempered fun x => c j * Real.exp (-ex j * ‖x - nuc 0.83 A‖ ^ 2)
  have := h.1.2.1 j (mem_range.1 hj)
  --> this : 0 ≤ ex j
  fun_prop (disch := assumption)
lemma few {A} (hA : A<3) : FewBelow Trial (form₁ (pot (vv A) A)) 0 30 := by
  have tp := tpot h (vv A) A
  --> tp : Tempered (pot (vv A) A)
  obtain ⟨-,hb,hz⟩ := h.1.2.2.2.1 A hA
  --> hb : 0 < bb A;  hz : 0 < zp A
  refine fewBelow_trial (by fun_prop) ?_
  --> ⊢ FewBelow Test (form₁ (pot (vv A) A)) 0 30
  let c := nuc 0.83 A
  obtain ⟨m,hm⟩ : ∃ m, m=fun x : Space => Real.exp (-bb A*‖x-c‖^2) := ⟨_,rfl⟩
  have mg : m=gto (bb A) c 0 := by ext x; /-> x : Space  ⊢ m x = gto (bb A) c 0 x -/ simp [hm,gto]
  have sm : ContDiff ℝ (⊤ : ℕ∞) m := by rw [mg]; /-> ⊢ ContDiff ℝ (↑⊤) (gto (bb A) c 0) -/ fun_prop
  have tm : Trial m := by rw [mg]; /-> ⊢ Trial (gto (bb A) c 0) -/ fun_prop (disch := assumption)
  have tl : Trial (lap m) := by rw [mg]; /-> ⊢ Trial (lap (gto (bb A) c 0)) -/ fun_prop (disch := assumption)
  have lm (x) : lap m x = (4*bb A^2*‖x-c‖^2-6*bb A)*m x := by
    rw [mg,lap_gto,EuclideanSpace.real_norm_sq_eq]; simp [gto,Fin.sum_univ_three,Fin.prod_univ_three]; ring
  refine (isL2Form_form₁ (by fun_prop)).test.fewBelow (hydrogenShells 4) (fun q x => hydrogenState (zp A) q (x-c)*m x) (fun q hq => ?_) (by decide) fun f hf o => ?_
  --> q : ℕ × ℤ × ℕ;  hq : q ∈ hydrogenShells 4
  --> ⊢ MemLp (fun x => hydrogenState (zp A) q (x - c) * m x) 2 volume
  · have := trial_hydrogenState hz hq
    --> this : Trial (hydrogenState (zp A) q)
    exact Trial.memLp (by fun_prop)
  --> f : Space → ℝ;  hf : Test f
  --> o : ∀ a ∈ hydrogenShells 4, ∫ (x : Space), hydrogenState (zp A) a (x - c) * m x * f x = 0
  --> ⊢ 0 * ∫ (x : Space), f x ^ 2 ≤ form₁ (pot (vv A) A) f f
  have tf := hf.smooth_mul sm
  --> tf : Test fun x => m x * f x
  have k := hydrogen_shells hz c 4 tf
  --> k : (bohrLevel (zp A) 4 * ∫ (x : Space), (m x * f x) ^ 2) - ∑ q ∈ hydrogenShells 4, (bohrLevel (zp A) 4 - bohrLevel (zp A) (q.2.2 + q.1)) * (∫ (x : Space), hydrogenState (zp A) q (x - c) * (m x * f x)) ^ 2 ≤ form₁ (fun x => -zp A / ‖x - c‖) (fun x => m x * f x) fun x => m x * f x
  rw [sum_eq_zero fun q hq => by simp only [← mul_assoc,o q hq]; simp,form₁_self (by fun_prop) tf.trial] at k
  --> k : … - 0 ≤ (∫ (x : Space), gradSq (fun x => m x * f x) x) / 2 + ∫ (x : Space), -zp A / ‖x - c‖ * (m x * f x) ^ 2
  have e : ∫ x, gradSq (fun x => m x*f x) x = (∫ x, m x^2*gradSq f x)-∫ x, m x*lap m x*f x^2 := by
    have cp (v) {g : Space → ℝ} (s : ContDiff ℝ (⊤ : ℕ∞) g) : ContDiff ℝ (⊤ : ℕ∞) (pd v g) := (s.fderiv_right (by simp)).clm_apply contDiff_const
    simp only [gradSq,lap,mul_sum,sum_mul]
    --> ⊢ ∫ (x : Space), ∑ k, pd (unit k) (fun x => m x * f x) x ^ 2 = (∫ (x : Space), ∑ i, m x ^ 2 * pd (unit i) f x ^ 2) - ∫ (x : Space), ∑ i, m x * pd (unit i) (pd (unit i) m) x * f x ^ 2
    rw [integral_finsetSum _ fun _ _ => ((tf.pd _).pow 2).integrable,integral_finsetSum _ fun _ _ => by fun_prop,integral_finsetSum,← sum_sub_distrib]
    --> ⊢ ∑ i, ∫ (a : Space), pd (unit i) (fun x => m x * f x) a ^ 2 = ∑ x, ((∫ (a : Space), m a ^ 2 * pd (unit x) f a ^ 2) - ∫ (a : Space), m a * pd (unit x) (pd (unit x) m) a * f a ^ 2)
    · simp only [integral_pd_mul_sq sm hf]
    --> ⊢ ∀ i ∈ univ, Integrable (fun x => m x * pd (unit i) (pd (unit i) m) x * f x ^ 2) volume
    · exact fun _ _ => (hf.pow 2).integrable_mul (sm.mul (cp _ (cp _ sm))).continuous
  have a : ∫ x, m x^2*gradSq f x ≤ ∫ x, gradSq f x := integral_mono (by fun_prop) (by fun_prop) fun x =>
    mul_le_of_le_one_left (by unfold gradSq; positivity) (by rw [hm]; /-> x : Space  ⊢ (fun x => Real.exp (-bb A * ‖x - c‖ ^ 2)) x ^ 2 ≤ 1 -/ exact pow_le_one₀ (Real.exp_pos _).le (Real.exp_le_one_iff.2 (by nlinarith [sq_nonneg ‖x-c‖])))
  have b : ∫ x, (-zp A/‖x-c‖*(m x*f x)^2+zp A^2/50*(m x*f x)^2-m x*lap m x*f x^2/2) ≤ ∫ x, pot (vv A) A x*f x^2 := by
    refine integral_mono_ae (by fun_prop) (by fun_prop) ?_
    --> ⊢ (fun x => …) ≤ᵐ[volume] fun x => pot (vv A) A x * f x ^ 2
    filter_upwards [volume.ae_ne c] with x hx
    --> x : Space;  hx : x ≠ c  ⊢ … ≤ pot (vv A) A x * f x ^ 2
    refine le_trans (le_of_eq ?_) (mul_le_mul_of_nonneg_right (p5 h hA (norm_pos_iff.2 (sub_ne_zero.2 hx))) (sq_nonneg (f x)))
    --> ⊢ … = Real.exp (-(2 * bb A) * ‖x - nuc 0.83 A‖ ^ 2) * (3 * bb A + zp A ^ 2 / 50 - 2 * bb A ^ 2 * ‖x - nuc 0.83 A‖ ^ 2 - zp A * (1 / ‖x - nuc 0.83 A‖)) * f x ^ 2
    rw [lm,show Real.exp (-(2*bb A)*‖x-c‖^2)=m x*m x by simp only [hm,← Real.exp_add]; congr 1; ring]; /-> ⊢ … - m x * ((4 * bb A ^ 2 * ‖x - c‖ ^ 2 - 6 * bb A) * m x) * f x ^ 2 / 2 = m x * m x * … * f x ^ 2 -/ ring
  rw [integral_sub (by fun_prop) (by fun_prop),integral_add (by fun_prop) (by fun_prop),integral_const_mul,integral_div] at b
  --> b : ((∫ (a : Space), -zp A / ‖a - c‖ * (m a * f a) ^ 2) + zp A ^ 2 / 50 * ∫ (a : Space), (m a * f a) ^ 2) - (∫ (a : Space), m a * lap m a * f a ^ 2) / 2 ≤ …
  rw [form₁_self (by fun_prop) hf.trial]
  --> ⊢ 0 * ∫ (x : Space), f x ^ 2 ≤ (∫ (x : Space), gradSq f x) / 2 + ∫ (x : Space), pot (vv A) A x * f x ^ 2
  simp only [bohrLevel,Nat.cast_ofNat] at k
  --> k : (-(zp A / (4 + 1)) ^ 2 / 2 * ∫ (x : Space), (m x * f x) ^ 2) - 0 ≤ …
  linarith
end B
end
end

-- Module Ba
def Ba.Facts : Prop :=
  (∀ «a» : ℕ, «a» < (Numerics.«nN») → (∀ «k» : ℕ, «k» < (3 : ℕ) → (((0 : ℝ) < (Numerics.«la» (Numerics.«fl» «a» «k»))) ∧ (((Numerics.«la» (Numerics.«fl» «a» «k»)) = (Numerics.«la» (Numerics.«fl» «a» (0 : ℕ)))) ∧ ((Numerics.«lc» (Numerics.«fl» «a» «k»)) = (Numerics.«lc» (Numerics.«fl» «a» (0 : ℕ)))))))) ∧
  True
section
open QM Numerics Finset
noncomputable section
namespace B
open QM.Gaussian QM.HermiteGaussian
def ph (a : ℕ) := gto (la (fl a 0)) (nuc 0.83 (lc (fl a 0))) fun k => ll (fl a k)
def li (o u k : ℕ) (x : ℝ) := if o=0 then line (la u) (ce (lc u) k) (ll u) x else ∑ i ∈ range 3, lW u i*line (la u) (ce (lc u) k) (ll u+2*i-2) x
lemma nce (A) (k : Fin 3) : nuc 0.83 A k=ce A k := nuc_ap ..
lemma li_mul (o u v k) (hp : 0<lp u v) (x) : li o u k x*li 0 v k x = ∑ t ∈ range (ll u+ll v+2*o+1), lE o u v k t*D t (lp u v) (lP u v k-x) := by
  have e (l) (hl : l≤ll u+2*o) : line (la u) (ce (lc u) k) l x*li 0 v k x = ∑ t ∈ range (ll u+ll v+2*o+1), lF u v k l t*D t (lp u v) (lP u v k-x) := by
    rw [li,if_pos rfl,line_mul hp.ne']
    --> ⊢ ∑ t ∈ range (l + ll v + 1), qm_product (la u) (ce (lc u) k) l (la v) (ce (lc v) k) (ll v) t * D t (la u + la v) ((la u * ce (lc u) k + la v * ce (lc v) k) / (la u + la v) - x) = …
    exact sum_subset (range_mono (by omega)) fun t _ ht => by rw [qm_product_eq_zero (by simpa using ht),zero_mul]
  rw [li]; unfold lE; split_ifs with ho
  --> ho : o = 0
  --> ⊢ line (la u) (ce (lc u) k) (ll u) x * li 0 v k x = ∑ x_1 ∈ range (ll u + ll v + 2 * o + 1), lF u v k (ll u) x_1 * D x_1 (Numerics.lp u v) (lP u v k - x)
  · exact e _ (by omega)
  --> ho : ¬o = 0
  --> ⊢ (∑ i ∈ range 3, lW u i * line (la u) (ce (lc u) k) (ll u + 2 * i - 2) x) * li 0 v k x = ∑ x_1 ∈ range (ll u + ll v + 2 * o + 1), (↑(ll u) * (↑(ll u) - 1) * lF u v k (ll u - 2) x_1 - 2 * la u * (2 * ↑(ll u) + 1) * lF u v k (ll u) x_1 + 4 * la u ^ 2 * lF u v k (ll u + 2) x_1) * D x_1 (Numerics.lp u v) (lP u v k - x)
  simp only [add_mul _ _ (D ..),sub_mul _ _ (D ..),mul_assoc _ _ (D ..),sum_add_distrib,sum_sub_distrib,← mul_sum]
  --> ⊢ … = ↑(ll u) * (↑(ll u) - 1) * ∑ i ∈ range (ll u + ll v + 2 * o + 1), lF u v k (ll u - 2) i * D i (Numerics.lp u v) (lP u v k - x) - 2 * la u * (2 * ↑(ll u) + 1) * ∑ i ∈ range (ll u + ll v + 2 * o + 1), lF u v k (ll u) i * D i (Numerics.lp u v) (lP u v k - x) + 4 * la u ^ 2 * ∑ i ∈ range (ll u + ll v + 2 * o + 1), lF u v k (ll u + 2) i * D i (Numerics.lp u v) (lP u v k - x)
  rw [← e _ (by omega),← e _ (by omega),← e _ (by omega)]
  --> ⊢ … = ↑(ll u) * (↑(ll u) - 1) * (line (la u) (ce (lc u) k) (ll u - 2) x * li 0 v k x) - 2 * la u * (2 * ↑(ll u) + 1) * (line (la u) (ce (lc u) k) (ll u) x * li 0 v k x) + 4 * la u ^ 2 * (line (la u) (ce (lc u) k) (ll u + 2) x * li 0 v k x)
  simp [sum_range_succ,lW]; /-> ⊢ (↑(ll u) * (↑(ll u) - 1) * … + -(2 * la u * (2 * ↑(ll u) + 1) * line (la u) (ce (lc u) k) (ll u) x) + 4 * la u ^ 2 * …) * li 0 v k x = ↑(ll u) * (↑(ll u) - 1) * (line (la u) (ce (lc u) k) (ll u - 2) x * li 0 v k x) - 2 * la u * (2 * ↑(ll u) + 1) * (line (la u) (ce (lc u) k) (ll u) x * li 0 v k x) + 4 * la u ^ 2 * (line (la u) (ce (lc u) k) (ll u + 2) x * li 0 v k x) -/ ring
lemma lT_eq (o A u v k j) : lT o A u v k j=√(Real.pi/(lp u v+ex j))*∑ t ∈ range (ll u+ll v+2*o+1), lE o u v k t*D t (lp u v*ex j/(lp u v+ex j)) (lP u v k-ce A k) := by
  have e (u) : la (sR (sI u))=la u ∧ lc (sR (sI u))=lc u := by
    unfold sI; split_ifs with c; exact c; /-> c : ¬(la (sR (sJ u)) = la u ∧ lc (sR (sJ u)) = lc u)  ⊢ la (sR (u + nh)) = la u ∧ lc (sR (u + nh)) = lc u -/ simp [sR]
  have a : Numerics.lp (sR (sI u)) (sR (sI v))=Numerics.lp u v := by simp only [Numerics.lp,e]
  have b : lP (sR (sI u)) (sR (sI v)) k=lP u v k := by simp only [lP,e]
  symm
  --> ⊢ … = lT o A u v k j
  rw [sc fun t ht => by rw [D_eq_sum ht,mul_sum],sum_comm,lT,mul_sum,mul_sum]
  --> ⊢ ∑ i ∈ range (ll u + ll v + 2 * o + 1), … * ∑ x ∈ range (ll u + ll v + 2 * o + 1), lE o u v k x * (qm_gauss_coefficient x i (lP u v k - ce A k) * ((-2 * …) ^ i * Real.exp (-(Numerics.lp u v * ex j / (Numerics.lp u v + ex j)) * (lP u v k - ce A k) ^ 2))) = ∑ i ∈ range (ll u + ll v + 2 * o + 1), hK A (sI u) (sI v) k j * (hC o A u v k i * hW (sI u) (sI v) j i)
  refine sc fun n hn => ?_
  --> n : ℕ;  hn : n < ll u + ll v + 2 * o + 1
  --> ⊢ … * ∑ x ∈ range (ll u + ll v + 2 * o + 1), lE o u v k x * (qm_gauss_coefficient x n (lP u v k - ce A k) * (… ^ n * …)) = hK A (sI u) (sI v) k j * (hC o A u v k n * hW (sI u) (sI v) j n)
  simp only [hC,hn,if_true,hK,hW,sP,hX,a,b,mul_sum,sum_mul]
  --> ⊢ ∑ i ∈ range (ll u + ll v + 2 * o + 1), … * (lE o u v k i * (qm_gauss_coefficient i n (lP u v k - ce A k) * …)) = ∑ i ∈ range (ll u + ll v + 2 * o + 1), √(Real.pi / (Numerics.lp u v + ex j)) * Real.exp (-(Numerics.lp u v * ex j / (Numerics.lp u v + ex j)) * (lP u v k - ce A k) ^ 2) * (lE o u v k i * qm_gauss_coefficient i n (lP u v k - ce A k) * (-2 * (Numerics.lp u v * ex j / (Numerics.lp u v + ex j))) ^ n)
  exact sc fun _ _ => by ring
lemma li_int (o A u v k j) (hp : 0<lp u v) (he : 0≤ex j) : ∫ x, Real.exp (-ex j*(x-ce A k)^2)*(li o u k x*li 0 v k x) = lT o A u v k j := by
  simp only [li_mul o u v k hp,← D_zero,mul_comm (D 0 _ _),sum_mul,mul_assoc]
  --> ⊢ ∫ (x : ℝ), ∑ x_1 ∈ range (ll u + ll v + 2 * o + 1), lE o u v k x_1 * (D x_1 (Numerics.lp u v) (lP u v k - x) * D 0 (ex j) (x - ce A k)) = lT o A u v k j
  rw [integral_finsetSum]
  --> ⊢ ∑ i ∈ range (ll u + ll v + 2 * o + 1), ∫ (a : ℝ), lE o u v k i * (D i (Numerics.lp u v) (lP u v k - a) * D 0 (ex j) (a - ce A k)) = lT o A u v k j
  · simp only [integral_const_mul,integral_D_mul_D hp he,lT_eq,add_zero,sum_mul,mul_sum]
    --> ⊢ ∑ x ∈ range (ll u + ll v + 2 * o + 1), lE o u v k x * (√(Real.pi / (Numerics.lp u v + ex j)) * D x (Numerics.lp u v * ex j / (Numerics.lp u v + ex j)) (lP u v k - ce A k)) = ∑ i ∈ range (ll u + ll v + 2 * o + 1), √(Real.pi / (Numerics.lp u v + ex j)) * (lE o u v k i * D i (Numerics.lp u v * ex j / (Numerics.lp u v + ex j)) (lP u v k - ce A k))
    exact sc fun t _ => by ring
  --> ⊢ ∀ i ∈ range (ll u + ll v + 2 * o + 1), Integrable (fun x => lE o u v k i * (D i (Numerics.lp u v) (lP u v k - x) * D 0 (ex j) (x - ce A k))) volume
  intro t _
  --> t : ℕ;  a✝ : t ∈ range (ll u + ll v + 2 * o + 1)
  --> ⊢ Integrable (fun x => lE o u v k t * (D t (Numerics.lp u v) (lP u v k - x) * D 0 (ex j) (x - ce A k))) volume
  refine Integrable.const_mul (((trial_D hp t).integrable.comp_sub_left _).mul_bdd (c:=1) ?_ (.of_forall fun x => ?_)) _
  --> ⊢ AEStronglyMeasurable (fun x => D 0 (ex j) (x - ce A k)) volume
  · simp only [D_zero]; /-> ⊢ AEStronglyMeasurable (fun x => Real.exp (-ex j * (x - ce A k) ^ 2)) volume -/ exact Continuous.aestronglyMeasurable (by fun_prop)
  --> x : ℝ  ⊢ ‖D 0 (ex j) (x - ce A k)‖ ≤ 1
  · simp [D_zero]; /-> ⊢ 0 ≤ ex j * (x - ce A k) ^ 2 -/ positivity
def op (A : ℕ) (f : Space → ℝ) (x : Space) := pot (vv A) A x*f x-lap f x/2
variable (h : Pt.Facts) (hb : Ba.Facts) {a b : ℕ} (ha : a<nN) (hc : b<nN)
include hb ha
lemma lpos (k : Fin 3) : 0<la (fl a k) := (hb.1 a ha k k.2).1
lemma tph : Trial (ph a) := by have : 0<la (fl a 0) := lpos hb ha 0; unfold ph; /-> ⊢ Trial (gto (la (fl a 0)) (nuc 0.83 (lc (fl a 0))) fun k => ll (fl a ↑k)) -/ fun_prop (disch := assumption)
lemma tlap : Trial (lap (ph a)) := by have : 0<la (fl a 0) := lpos hb ha 0; unfold ph; /-> ⊢ Trial (lap (gto (la (fl a 0)) (nuc 0.83 (lc (fl a 0))) fun k => ll (fl a ↑k))) -/ fun_prop (disch := assumption)
lemma ph_eq (x) : ph a x=∏ k : Fin 3, li 0 (fl a k) k (x k) := by
  rw [ph,gto_eq_prod]; /-> ⊢ (fun x => ∏ k, line (la (fl a 0)) ((nuc 0.83 (lc (fl a 0))).ofLp k) (ll (fl a ↑k)) (x.ofLp k)) x = ∏ k, li 0 (fl a ↑k) (↑k) (x.ofLp k) -/ exact prod_congr rfl fun k _ => by simp [li,nce,(hb.1 a ha k k.2).2]
lemma lap_eq (x) : lap (ph a) x=∑ i : Fin 3, ∏ k : Fin 3, li (if k=i then 1 else 0) (fl a k) k (x k) := by
  rw [ph,lap_gto]; refine sum_congr rfl fun i _ => ?_
  --> i : Fin 3;  x✝ : i ∈ univ
  --> ⊢ ↑(ll (fl a ↑i)) * (↑(ll (fl a ↑i)) - 1) * gto (la (fl a 0)) (nuc 0.83 (lc (fl a 0))) (Function.update (fun k => ll (fl a ↑k)) i (ll (fl a ↑i) - 2)) x - 2 * la (fl a 0) * (2 * ↑(ll (fl a ↑i)) + 1) * gto (la (fl a 0)) (nuc 0.83 (lc (fl a 0))) (fun k => ll (fl a ↑k)) x + 4 * la (fl a 0) ^ 2 * gto (la (fl a 0)) (nuc 0.83 (lc (fl a 0))) (Function.update (fun k => ll (fl a ↑k)) i (ll (fl a ↑i) + 2)) x = …
  fin_cases i <;> simp [gto_eq_prod,Fin.prod_univ_three,li,nce,(hb.1 a ha 1 (by simp)).2,(hb.1 a ha 2 (by simp)).2,sum_range_succ,lW] <;> ring
lemma tli (i : Fin 3) : Trial fun x : Space => ∏ k : Fin 3, li (if k=i then 1 else 0) (fl a k) k (x k) := by
  have : 0<la (fl a 0) := lpos hb ha 0
  have t : Trial fun x => ∑ j ∈ range 3, lW (fl a i) j*gto (la (fl a 0)) (nuc 0.83 (lc (fl a 0))) (Function.update (fun k : Fin 3 => ll (fl a k)) i (ll (fl a i)+2*j-2)) x := by fun_prop (disch := assumption)
  convert t using 2 with x
  --> x : Space
  --> ⊢ … = ∑ j ∈ range 3, lW (fl a ↑i) j * gto (la (fl a 0)) (nuc 0.83 (lc (fl a 0))) (Function.update (fun k => ll (fl a ↑k)) i (ll (fl a ↑i) + 2 * j - 2)) x
  fin_cases i <;> simp [gto_eq_prod,Fin.prod_univ_three,li,nce,(hb.1 a ha 1 (by simp)).2,(hb.1 a ha 2 (by simp)).2,sum_range_succ] <;> ring
include h
lemma top (A) : Trial (op A (ph a)) := by
  have := tph hb ha; have := tlap hb ha; have := tpot h (vv A) A; unfold op; /-> this✝¹ : Trial (ph a);  this✝ : Trial (lap (ph a));  this : Tempered (pot (vv A) A)  ⊢ Trial fun x => pot (vv A) A x * ph a x - lap (ph a) x / 2 -/ fun_prop
lemma sends (A) {f} (hf : Trial f) : form₁ (pot (vv A) A) (ph a) f=∫ x, op A (ph a) x*f x := by
  have := tpot h (vv A) A; have := top h hb ha A
  --> this✝ : Tempered (pot (vv A) A);  this : Trial (op A (ph a))
  exact green₁ [] (by fun_prop) (tph hb ha) hf (by fun_prop) (fun x _ => ContDiff.contDiffAt (by unfold ph; fun_prop)) fun x _ => by unfold op; /-> x : Space;  x✝ : x ∉ []  ⊢ -lap (ph a) x / 2 + pot (vv A) A x * ph a x = pot (vv A) A x * ph a x - lap (ph a) x / 2 -/ ring
include hc
lemma i3 (o : Fin 3 → ℕ) (A) {j} (hj : j<81) : ∫ x, Real.exp (-ex j*‖x-nuc 0.83 A‖^2)*((∏ k : Fin 3, li (o k) (fl a k) k (x k))*ph b x) = ∏ k : Fin 3, tA (o k) A a b k j := by
  simp only [tA,← fun k : Fin 3 => li_int (o k) A (fl a k) (fl b k) k j (add_pos (lpos hb ha k) (lpos hb hc k)) (h.1.2.1 j hj)]
  --> ⊢ ∫ (x : Space), … * ((∏ x_1, li (o x_1) (fl a ↑x_1) (↑x_1) (x.ofLp x_1)) * ph b x) = ∏ k, ∫ (x : ℝ), Real.exp (-ex j * (x - ce A ↑k) ^ 2) * (li (o k) (fl a ↑k) (↑k) x * li 0 (fl b ↑k) (↑k) x)
  rw [← integral_prod_coord]; /-> ⊢ … = ∫ (x : Space), ∏ k, Real.exp (-ex j * (x.ofLp k - ce A ↑k) ^ 2) * (li (o k) (fl a ↑k) (↑k) (x.ofLp k) * li 0 (fl b ↑k) (↑k) (x.ofLp k)) -/ simp only [prod_mul_distrib,ph_eq hb hc,exp_norm_sq,PiLp.sub_apply,nce]
lemma it0 (A) {j} (hj : j<81) : ∫ x, Real.exp (-ex j*‖x-nuc 0.83 A‖^2)*(ph a x*ph b x) = t0 A a b j := by
  simp only [ph_eq hb ha]; rw [i3 h hb ha hc (fun _ => 0) A hj,Fin.prod_univ_three]; /-> ⊢ tA 0 A a b (↑0) j * tA 0 A a b (↑1) j * tA 0 A a b (↑2) j = t0 A a b j -/ rfl
lemma it1 (A) {j} (hj : j<81) : ∫ x, Real.exp (-ex j*‖x-nuc 0.83 A‖^2)*(lap (ph a) x*ph b x) = t1 A a b j := by
  have := h.1.2.1 j hj
  --> this : 0 ≤ ex j
  simp only [lap_eq hb ha,sum_mul,mul_sum]
  --> ⊢ ∫ (x : Space), ∑ i, … * ((∏ x_1, li (if x_1 = i then 1 else 0) (fl a ↑x_1) (↑x_1) (x.ofLp x_1)) * ph b x) = t1 A a b j
  rw [integral_finsetSum _ fun i _ => (((tph hb hc).tempered_mul (tli hb ha i).tempered).tempered_mul (by fun_prop (disch := assumption))).integrable]
  --> ⊢ ∑ i, ∫ (a_1 : Space), Real.exp (-ex j * ‖a_1 - nuc 0.83 A‖ ^ 2) * ((∏ k, li (if k = i then 1 else 0) (fl a ↑k) (↑k) (a_1.ofLp k)) * ph b a_1) = t1 A a b j
  simp only [i3 h hb ha hc _ A hj]; simp [Fin.sum_univ_three,Fin.prod_univ_three,t1]; /-> ⊢ tA 1 A a b 0 j * tA 0 A a b 1 j * tA 0 A a b 2 j + tA 0 A a b 0 j * tA 1 A a b 1 j * tA 0 A a b 2 j = (tA 1 A a b 0 j * tA 0 A a b 1 j + tA 0 A a b 0 j * tA 1 A a b 1 j) * tA 0 A a b 2 j -/ ring
lemma it2 : ∫ x, lap (ph a) x*lap (ph b) x=t2 a b := by
  simp only [lap_eq hb ha,lap_eq hb hc,sum_mul_sum,t2,Finset.sum_range,Finset.prod_range]
  --> ⊢ ∫ (x : Space), ∑ i, ∑ j, (∏ x_1, li (if x_1 = i then 1 else 0) (fl a ↑x_1) (↑x_1) (x.ofLp x_1)) * ∏ x_1, li (if x_1 = j then 1 else 0) (fl b ↑x_1) (↑x_1) (x.ofLp x_1) = ∑ i, ∑ i_1, ∏ i_2, if ↑i_2 = ↑i then if ↑i_2 = ↑i_1 then lD (fl a ↑i_2) (fl b ↑i_2) ↑i_2 else tA 1 0 a b (↑i_2) 0 else if ↑i_2 = ↑i_1 then tA 1 0 b a (↑i_2) 0 else tA 0 0 a b (↑i_2) 0
  have I (i j) := ((tli hb hc j).tempered_mul (tli hb ha i).tempered).integrable
  --> I : ∀ (i j : Fin 3), Integrable (fun x => (∏ k, li (if k = i then 1 else 0) (fl a ↑k) (↑k) (x.ofLp k)) * ∏ k, li (if k = j then 1 else 0) (fl b ↑k) (↑k) (x.ofLp k)) volume
  rw [integral_finsetSum _ fun i _ => integrable_finsetSum _ fun j _ => I i j]
  --> ⊢ ∑ i, ∫ (a_1 : Space), ∑ i_1, (∏ k, li (if k = i then 1 else 0) (fl a ↑k) (↑k) (a_1.ofLp k)) * ∏ k, li (if k = i_1 then 1 else 0) (fl b ↑k) (↑k) (a_1.ofLp k) = …
  refine sum_congr rfl fun i _ => ?_
  --> i : Fin 3;  x✝ : i ∈ univ
  --> ⊢ ∫ (a_1 : Space), ∑ i_1, (∏ k, li (if k = i then 1 else 0) (fl a ↑k) (↑k) (a_1.ofLp k)) * ∏ k, li (if k = i_1 then 1 else 0) (fl b ↑k) (↑k) (a_1.ofLp k) = ∑ i_1, ∏ i_2, if ↑i_2 = ↑i then if ↑i_2 = ↑i_1 then lD (fl a ↑i_2) (fl b ↑i_2) ↑i_2 else tA 1 0 a b (↑i_2) 0 else if ↑i_2 = ↑i_1 then tA 1 0 b a (↑i_2) 0 else tA 0 0 a b (↑i_2) 0
  rw [integral_finsetSum _ fun j _ => I i j]
  --> ⊢ ∑ i_1, ∫ (a_1 : Space), … = …
  refine sum_congr rfl fun j _ => ?_
  --> j : Fin 3;  x✝ : j ∈ univ
  --> ⊢ ∫ (a_1 : Space), … * ∏ k, li (if k = j then 1 else 0) (fl b ↑k) (↑k) (a_1.ofLp k) = ∏ i_1, if ↑i_1 = ↑i then if ↑i_1 = ↑j then lD (fl a ↑i_1) (fl b ↑i_1) ↑i_1 else tA 1 0 a b (↑i_1) 0 else if ↑i_1 = ↑j then tA 1 0 b a (↑i_1) 0 else tA 0 0 a b (↑i_1) 0
  simp only [← prod_mul_distrib]
  --> ⊢ ∫ (a_1 : Space), ∏ x, li (if x = i then 1 else 0) (fl a ↑x) (↑x) (a_1.ofLp x) * li (if x = j then 1 else 0) (fl b ↑x) (↑x) (a_1.ofLp x) = …
  rw [integral_prod_coord fun k x => li (if k=i then 1 else 0) (fl a k) k x*li (if k=j then 1 else 0) (fl b k) k x]
  --> ⊢ ∏ k, ∫ (x : ℝ), li (if k = i then 1 else 0) (fl a ↑k) (↑k) x * li (if k = j then 1 else 0) (fl b ↑k) (↑k) x = …
  refine prod_congr rfl fun k _ => ?_
  --> k : Fin 3;  x✝ : k ∈ univ
  --> ⊢ … = if ↑k = ↑i then if ↑k = ↑j then lD (fl a ↑k) (fl b ↑k) ↑k else tA 1 0 a b (↑k) 0 else if ↑k = ↑j then tA 1 0 b a (↑k) 0 else tA 0 0 a b (↑k) 0
  have p := add_pos (lpos hb ha k) (lpos hb hc k)
  --> p : 0 < la (fl a ↑k) + la (fl b ↑k)
  have e (o u v) (p : 0<lp u v) : ∫ x, li o u k x*li 0 v k x=lT o 0 u v k 0 := by simpa [h.1.1] using li_int o 0 u v k 0 p h.1.1.ge
  simp only [Fin.val_inj]; split_ifs
  --> h✝¹ : k = i;  h✝ : k = j
  --> ⊢ ∫ (x : ℝ), li 1 (fl a ↑k) (↑k) x * li 1 (fl b ↑k) (↑k) x = lD (fl a ↑k) (fl b ↑k) ↑k
  · simp only [li,one_ne_zero,if_false]
    --> ⊢ ∫ (x : ℝ), (∑ i ∈ range 3, lW (fl a ↑k) i * line (la (fl a ↑k)) (ce (lc (fl a ↑k)) ↑k) (ll (fl a ↑k) + 2 * i - 2) x) * ∑ i ∈ range 3, lW (fl b ↑k) i * line (la (fl b ↑k)) (ce (lc (fl b ↑k)) ↑k) (ll (fl b ↑k) + 2 * i - 2) x = lD (fl a ↑k) (fl b ↑k) ↑k
    rw [integral_sum_mul_sum _ _ _ _ fun _ _ _ _ => integrable_line_mul p]; simp only [line_overlap p]; /-> ⊢ ∑ x ∈ range 3, ∑ x_1 ∈ range 3, lW (fl a ↑k) x * qm_overlap (la (fl a ↑k)) (ce (lc (fl a ↑k)) ↑k) (ll (fl a ↑k) + 2 * x - 2) (la (fl b ↑k)) (ce (lc (fl b ↑k)) ↑k) (ll (fl b ↑k) + 2 * x_1 - 2) * lW (fl b ↑k) x_1 = lD (fl a ↑k) (fl b ↑k) ↑k -/ rfl
  --> h✝¹ : k = i;  h✝ : ¬k = j
  --> ⊢ ∫ (x : ℝ), li 1 (fl a ↑k) (↑k) x * li 0 (fl b ↑k) (↑k) x = tA 1 0 a b (↑k) 0
  · exact e _ _ _ p
  --> h✝¹ : ¬k = i;  h✝ : k = j
  --> ⊢ ∫ (x : ℝ), li 0 (fl a ↑k) (↑k) x * li 1 (fl b ↑k) (↑k) x = tA 1 0 b a (↑k) 0
  · simp only [mul_comm (li 0 _ _ _)]; /-> ⊢ ∫ (x : ℝ), li 1 (fl b ↑k) (↑k) x * li 0 (fl a ↑k) (↑k) x = tA 1 0 b a (↑k) 0 -/ exact e _ _ _ (by rwa [add_comm] at p)
  --> h✝¹ : ¬k = i;  h✝ : ¬k = j
  --> ⊢ ∫ (x : ℝ), li 0 (fl a ↑k) (↑k) x * li 0 (fl b ↑k) (↑k) x = tA 0 0 a b (↑k) 0
  · exact e _ _ _ p
lemma iS : ∫ x, ph a x*ph b x=mS a b := by simpa [h.1.1,mS] using it0 h hb ha hc 0 (j:=0) (by simp)
omit hb ha hc in
lemma ipot (c A) {f : Space → ℝ} (hf : Trial f) {t : ℕ → ℝ} (e : ∀ j<81, ∫ x, Real.exp (-ex j*‖x-nuc 0.83 A‖^2)*f x=t j) : ∫ x, pot c A x*f x=∑ j ∈ range 81, c j*t j := by
  simp only [pot,GS,sum_mul,mul_assoc]
  --> ⊢ ∫ (x : Space), ∑ x_1 ∈ range 81, c x_1 * (Real.exp (-ex x_1 * ‖x - nuc 0.83 A‖ ^ 2) * f x) = ∑ j ∈ range 81, c j * t j
  rw [integral_finsetSum _ fun j hj => by have := h.1.2.1 j (mem_range.1 hj); /-> j : ℕ;  hj : j ∈ range 81;  this : 0 ≤ ex j  ⊢ Integrable (fun x => c j * (Real.exp (-ex j * ‖x - nuc 0.83 A‖ ^ 2) * f x)) volume -/ fun_prop (disch := assumption)]
  --> ⊢ ∑ i ∈ range 81, ∫ (a : Space), c i * (Real.exp (-ex i * ‖a - nuc 0.83 A‖ ^ 2) * f a) = ∑ j ∈ range 81, c j * t j
  exact sc fun j hj => by rw [integral_const_mul,e j hj]
lemma iH (A) : ∫ x, op A (ph a) x*ph b x=mH A a b := by
  have := tph hb ha; have := tlap hb ha; have := tph hb hc; have := tpot h (vv A) A
  --> this✝² : Trial (ph a);  this✝¹ : Trial (lap (ph a));  this✝ : Trial (ph b)
  --> this : Tempered (pot (vv A) A)
  rw [mH,← ipot h _ A (by fun_prop) fun j => it0 h hb ha hc A,← it1 h hb ha hc 0 (by simp)]
  --> ⊢ … = (∫ (x : Space), pot (vv A) A x * (ph a x * ph b x)) - (∫ (x : Space), Real.exp (-ex 0 * ‖x - nuc 0.83 0‖ ^ 2) * (lap (ph a) x * ph b x)) / 2
  simp only [h.1.1,neg_zero,zero_mul,Real.exp_zero,one_mul]
  --> ⊢ … = … - (∫ (x : Space), lap (ph a) x * ph b x) / 2
  rw [← integral_div,← integral_sub (by fun_prop) (by fun_prop)]; congr 1 with x; unfold op; /-> x : Space  ⊢ (pot (vv A) A x * ph a x - lap (ph a) x / 2) * ph b x = pot (vv A) A x * (ph a x * ph b x) - lap (ph a) x * ph b x / 2 -/ ring
lemma iJ (A) : (∫ x, op A (ph a) x*op A (ph b) x)+∫ x, ((pot (w2 A) A x-pot (vv A) A x^2)*ph a x)*ph b x=mJ A a b := by
  have := tph hb ha; have := tlap hb ha; have := tph hb hc; have := tlap hb hc; have := tpot h (vv A) A; have := tpot h (w2 A) A
  --> this✝⁴ : Trial (ph a);  this✝³ : Trial (lap (ph a));  this✝² : Trial (ph b)
  --> this✝¹ : Trial (lap (ph b));  this✝ : Tempered (pot (vv A) A);  this : Tempered (pot (w2 A) A)
  rw [mJ,mD,mD,← ipot h _ A (by fun_prop) fun j => it0 h hb ha hc A,← ipot h _ A (by fun_prop) fun j => it1 h hb ha hc A,← ipot h _ A (by fun_prop) fun j => it1 h hb hc ha A,← it2 h hb ha hc]
  --> ⊢ … = (∫ (x : Space), pot (w2 A) A x * (ph a x * ph b x)) - (∫ (x : Space), pot (vv A) A x * (lap (ph a) x * ph b x)) / 2 - (∫ (x : Space), pot (vv A) A x * (lap (ph b) x * ph a x)) / 2 + (∫ (x : Space), lap (ph a) x * lap (ph b) x) / 4
  simp only [← integral_div,op]
  --> ⊢ (∫ (x : Space), (pot (vv A) A x * ph a x - lap (ph a) x / 2) * (pot (vv A) A x * ph b x - lap (ph b) x / 2)) + … = ((… - ∫ (a_1 : Space), pot (vv A) A a_1 * (lap (ph a) a_1 * ph b a_1) / 2) - ∫ (a_1 : Space), pot (vv A) A a_1 * (lap (ph b) a_1 * ph a a_1) / 2) + ∫ (a_1 : Space), lap (ph a) a_1 * lap (ph b) a_1 / 4
  rw [← integral_sub,← integral_sub,← integral_add,← integral_add]
  --> ⊢ ∫ (a_1 : Space), (pot (vv A) A a_1 * ph a a_1 - lap (ph a) a_1 / 2) * (pot (vv A) A a_1 * ph b a_1 - lap (ph b) a_1 / 2) + (pot (w2 A) A a_1 - pot (vv A) A a_1 ^ 2) * ph a a_1 * ph b a_1 = ∫ (a_1 : Space), pot (w2 A) A a_1 * (ph a a_1 * ph b a_1) - … - … + lap (ph a) a_1 * lap (ph b) a_1 / 4
  · congr 1 with x; /-> x : Space  ⊢ (pot (vv A) A x * ph a x - lap (ph a) x / 2) * (pot (vv A) A x * ph b x - lap (ph b) x / 2) + (pot (w2 A) A x - pot (vv A) A x ^ 2) * ph a x * ph b x = pot (w2 A) A x * (ph a x * ph b x) - pot (vv A) A x * (lap (ph a) x * ph b x) / 2 - pot (vv A) A x * (lap (ph b) x * ph a x) / 2 + lap (ph a) x * lap (ph b) x / 4 -/ ring
  --> ⊢ Integrable (fun a_1 => pot (w2 A) A a_1 * (ph a a_1 * ph b a_1) - … - …) volume
  all_goals fun_prop
end B
end
end

-- Module So
def So.Facts : Prop :=
  ((Numerics.psd (Numerics.«nM») fun «p» «q» : ℕ => (Numerics.«zC» «p» «q»)) ∧ (((0 : ℝ) ≤ (Numerics.«zN»)) ∧ ((Numerics.«nM») ≤ (Numerics.«nL»)))) ∧
  ((∀ «r» : ℕ, «r» < (Numerics.«nY») → ((Numerics.«ys» «r») < (2 : ℕ))) ∧ (((0 : ℝ) < (Numerics.«lam» (1 : ℕ))) ∧ (((Numerics.«lam» (1 : ℕ)) ≤ (Numerics.«lam» (0 : ℕ))) ∧ ((((6 : ℝ) * (Numerics.«lam» (0 : ℕ))) + ((4 : ℝ) * (Numerics.«lam» (1 : ℕ)))) ≤ (1 : ℝ))))) ∧
  (∀ «s» : ℕ, «s» < (2 : ℕ) → (Numerics.psd (Numerics.«nY») fun «r» «t» : ℕ => (((Numerics.«lam» «s») * (Numerics.«de» «r» «t»)) - (∑ «e» ∈ Finset.range (Numerics.«nL»), (∑ «q» ∈ Finset.range (Numerics.«nL»), ((Numerics.«yM» «s» «r» «e» «q») * (Numerics.«yM» «s» «t» «e» «q»))))))) ∧
  True
section
open QM Numerics Finset
noncomputable section
namespace B
local notation "⟪" x ", " y "⟫" => inner ℝ (x : Fock) y
lemma nng (u : Fock) : 0≤⟪u,u⟫ := real_inner_self_nonneg
lemma cut {V} [AddCommMonoid V] {n N : ℕ} (h : n≤N) (f : ℕ → V) : ∑ i ∈ range N, (if i<n then f i else 0)=∑ i ∈ range n, f i := by
  rw [← sum_filter]; congr 1; ext; simp; omega
lemma iss {ι} (s : Finset ι) (c d : ι → ℝ) (u : ι → Fock) : ⟪∑ i ∈ s, c i • u i,∑ i ∈ s, d i • u i⟫=∑ i ∈ s, ∑ j ∈ s, c i*d j*⟪u i,u j⟫ := by
  rw [sum_inner]; /-> ⊢ ∑ i ∈ s, inner ℝ (c i • u i) (∑ i ∈ s, d i • u i) = ∑ i ∈ s, ∑ j ∈ s, c i * d j * inner ℝ (u i) (u j) -/ simp only [inner_sum,real_inner_smul_left,real_inner_smul_right,mul_assoc,mul_left_comm]
lemma bes {ι} (s : Finset ι) (n) (Y : ℕ → ι → ℝ) {l : ℝ} (hl : 0<l) (h : psd n fun r t => l*de r t-∑ i ∈ s, Y r i*Y t i) (w : ι → Fock) (y : ℕ → Fock) (hy : ∀ r, ∑ i ∈ s, Y r i • w i=y r) : ∑ r ∈ range n, ⟪y r,y r⟫ ≤ l*∑ i ∈ s, ⟪w i,w i⟫ := by
  let v i := ∑ r ∈ range n, Y r i • y r
  have a : ∑ i ∈ s, ⟪v i,v i⟫ ≤ l*∑ r ∈ range n, ⟪y r,y r⟫ := by
    have := Fock.sum_inner_nonneg h y
    --> this : 0 ≤ ∑ i ∈ range n, ∑ j ∈ range n, (l * de i j - ∑ i_1 ∈ s, Y i i_1 * Y j i_1) * inner ℝ (y i) (y j)
    simp only [sub_mul,sum_sub_distrib,sub_nonneg,sum_mul] at this
    --> this : ∑ x ∈ range n, ∑ x_1 ∈ range n, ∑ i ∈ s, Y x i * Y x_1 i * inner ℝ (y x) (y x_1) ≤ ∑ x ∈ range n, ∑ x_1 ∈ range n, l * de x x_1 * inner ℝ (y x) (y x_1)
    simp only [v,iss]; rw [← sum_comm_cycle,mul_sum]
    --> ⊢ ∑ x ∈ range n, ∑ y_1 ∈ range n, ∑ z ∈ s, Y x z * Y y_1 z * inner ℝ (y x) (y y_1) ≤ ∑ i ∈ range n, l * inner ℝ (y i) (y i)
    exact this.trans_eq (sc fun r hr => by simp [de,hr])
  have b : ∑ i ∈ s, ⟪w i,v i⟫=∑ r ∈ range n, ⟪y r,y r⟫ := by
    simp only [v,inner_sum]; rw [sum_comm]; refine sc fun r _ => ?_
    --> r : ℕ;  x✝ : r < n  ⊢ ∑ x ∈ s, inner ℝ (w x) (Y r x • y r) = inner ℝ (y r) (y r)
    conv_rhs => arg 2; rw [← hy]
    --> ⊢ ∑ x ∈ s, inner ℝ (w x) (Y r x • y r) = inner ℝ (∑ i ∈ s, Y r i • w i) (y r)
    simp only [sum_inner,real_inner_smul_left,real_inner_smul_right]
  clear_value v
  have c := sum_nonneg fun i (_ : i ∈ s) => nng (l • w i-v i)
  --> c : 0 ≤ ∑ i ∈ s, inner ℝ (l • w i - v i) (l • w i - v i)
  simp only [real_inner_sub_sub_self,real_inner_smul_left,real_inner_smul_right,sum_add_distrib,sum_sub_distrib,← mul_sum,b] at c
  --> c : 0 ≤ l * (l * ∑ i ∈ s, inner ℝ (w i) (w i)) - 2 * (l * ∑ r ∈ range n, inner ℝ (y r) (y r)) + ∑ x ∈ s, inner ℝ (v x) (v x)
  exact le_of_mul_le_mul_left (by linarith) hl
variable (m : SpinOrbitals (·%2) (spinCount 6 3))
lemma integ (I : Finset ℕ) : ∀ (k : ℤ) (u : Fock), 0 ≤ ∑ p ∈ I, ∑ q ∈ I, ⟪m.a q (m.a p u),m.a q (m.a p u)⟫-2*k*∑ p ∈ I, ⟪m.a p u,m.a p u⟫+k*(k+1)*⟪u,u⟫ := by
  induction I using Finset.induction with
  | empty =>
    --> ⊢ ∀ (k : ℤ) (u : Fock), 0 ≤ ∑ p ∈ ∅, ∑ q ∈ ∅, … - 2 * ↑k * ∑ p ∈ ∅, inner ℝ ((m.a p) u) ((m.a p) u) + ↑k * (↑k + 1) * inner ℝ u u
    intro k u
    --> k : ℤ;  u : Fock
    have : 0≤k*(k+1) := by rcases le_or_gt 0 k with h|h <;> nlinarith
    simp only [sum_empty,mul_zero,sub_zero,zero_add]; /-> ⊢ 0 ≤ ↑k * (↑k + 1) * inner ℝ u u -/ exact mul_nonneg (by exact_mod_cast this) (nng u)
  | insert r I hr ih =>
    --> r : ℕ;  hr : r ∉ I
    --> ih : ∀ (k : ℤ) (u : Fock), 0 ≤ ∑ p ∈ I, ∑ q ∈ I, inner ℝ ((m.a q) ((m.a p) u)) ((m.a q) ((m.a p) u)) - 2 * ↑k * ∑ p ∈ I, inner ℝ ((m.a p) u) ((m.a p) u) + ↑k * (↑k + 1) * inner ℝ u u
    --> ⊢ ∀ (k : ℤ) (u : Fock), 0 ≤ ∑ p ∈ insert r I, ∑ q ∈ insert r I, … - 2 * ↑k * ∑ p ∈ insert r I, inner ℝ ((m.a p) u) ((m.a p) u) + ↑k * (↑k + 1) * inner ℝ u u
    intro k u
    --> k : ℤ;  u : Fock
    have a := ih (k-1) (m.a r u); have b := ih k (m.c r u)
    --> a : 0 ≤ ∑ p ∈ I, ∑ q ∈ I, inner ℝ ((m.a q) ((m.a p) ((m.a r) u))) ((m.a q) ((m.a p) ((m.a r) u))) - 2 * ↑(k - 1) * ∑ p ∈ I, inner ℝ ((m.a p) ((m.a r) u)) ((m.a p) ((m.a r) u)) + ↑(k - 1) * (↑(k - 1) + 1) * inner ℝ ((m.a r) u) ((m.a r) u)
    --> b : 0 ≤ ∑ p ∈ I, ∑ q ∈ I, inner ℝ ((m.a q) ((m.a p) ((m.c r) u))) ((m.a q) ((m.a p) ((m.c r) u))) - 2 * ↑k * ∑ p ∈ I, inner ℝ ((m.a p) ((m.c r) u)) ((m.a p) ((m.c r) u)) + ↑k * (↑k + 1) * inner ℝ ((m.c r) u) ((m.c r) u)
    have e (p) (hp : p ∈ I) (v) : m.a p (m.c r v) = -m.c r (m.a p v) := by
      rw [m.ac]; /-> ⊢ SpinOrbitals.δ p r • v - (m.c r) ((m.a p) v) = -(m.c r) ((m.a p) v) -/ simp [SpinOrbitals.δ,show p≠r from fun h => hr (h ▸ hp)]
    have z : ⟪m.a r (m.a r u),m.a r (m.a r u)⟫=0 := by
      have := congrArg (fun v => ⟪v,m.a r (m.a r u)⟫) (m.aa r r u)
      --> this : inner ℝ ((m.a r) ((m.a r) u)) ((m.a r) ((m.a r) u)) = inner ℝ (-(m.a r) ((m.a r) u)) ((m.a r) ((m.a r) u))
      simp only [inner_neg_left] at this; /-> this : inner ℝ ((m.a r) ((m.a r) u)) ((m.a r) ((m.a r) u)) = -inner ℝ ((m.a r) ((m.a r) u)) ((m.a r) ((m.a r) u)) -/ linarith
    have f (p) : ⟪m.a p (m.a r u),m.a p (m.a r u)⟫=⟪m.a r (m.a p u),m.a r (m.a p u)⟫ := by rw [m.aa p r,inner_neg_neg]
    have g (p q) : m.a q (m.a p (m.a r u))=m.a r (m.a q (m.a p u)) := by rw [m.aa p r,map_neg,m.aa q r,neg_neg]
    simp +contextual only [e,map_neg,inner_neg_neg,m.inner_c,SpinOrbitals.δ,if_true,one_mul,sum_sub_distrib] at b
    --> b : 0 ≤ ∑ x ∈ I, ∑ x_1 ∈ I, inner ℝ ((m.a x_1) ((m.a x) u)) ((m.a x_1) ((m.a x) u)) - ∑ x ∈ I, ∑ x_1 ∈ I, inner ℝ ((m.a r) ((m.a x_1) ((m.a x) u))) ((m.a r) ((m.a x_1) ((m.a x) u))) - 2 * ↑k * (∑ x ∈ I, inner ℝ ((m.a x) u) ((m.a x) u) - ∑ x ∈ I, inner ℝ ((m.a r) ((m.a x) u)) ((m.a r) ((m.a x) u))) + ↑k * (↑k + 1) * (inner ℝ u u - inner ℝ ((m.a r) u) ((m.a r) u))
    simp only [f,g,Int.cast_sub,Int.cast_one] at a
    --> a : 0 ≤ ∑ x ∈ I, ∑ x_1 ∈ I, inner ℝ ((m.a r) ((m.a x_1) ((m.a x) u))) ((m.a r) ((m.a x_1) ((m.a x) u))) - 2 * (↑k - 1) * ∑ x ∈ I, inner ℝ ((m.a r) ((m.a x) u)) ((m.a r) ((m.a x) u)) + (↑k - 1) * (↑k - 1 + 1) * inner ℝ ((m.a r) u) ((m.a r) u)
    simp only [sum_insert hr,sum_add_distrib]; rw [z,sum_congr rfl fun p _ => f p]; /-> ⊢ 0 ≤ 0 + ∑ p ∈ I, inner ℝ ((m.a r) ((m.a p) u)) ((m.a r) ((m.a p) u)) + (∑ x ∈ I, inner ℝ ((m.a r) ((m.a x) u)) ((m.a r) ((m.a x) u)) + ∑ x ∈ I, ∑ q ∈ I, inner ℝ ((m.a q) ((m.a x) u)) ((m.a q) ((m.a x) u))) - 2 * ↑k * (inner ℝ ((m.a r) u) ((m.a r) u) + ∑ p ∈ I, inner ℝ ((m.a p) u) ((m.a p) u)) + ↑k * (↑k + 1) * inner ℝ u u -/ linarith
def v1 (s p : ℕ) := m.a (2*p+s) m.Ψ
def v2 (s t p q : ℕ) := m.a (2*q+t) (v1 m s p)
def ga (p q : ℕ) := ∑ s ∈ range 2, m.γ (2*p+s) (2*q+s)
def Ga (p q r s : ℕ) := ∑ a ∈ range 2, ∑ b ∈ range 2, m.Γ (2*p+a) (2*q+b) (2*r+a) (2*s+b)
lemma Gsw (p q r s) : Ga m q p s r=Ga m p q r s := by
  unfold Ga; rw [sum_comm]; /-> ⊢ ∑ y ∈ range 2, ∑ x ∈ range 2, m.Γ (2 * q + x) (2 * p + y) (2 * s + x) (2 * r + y) = ∑ a ∈ range 2, ∑ b ∈ range 2, m.Γ (2 * p + a) (2 * q + b) (2 * r + a) (2 * s + b) -/ exact sc fun a _ => sc fun b _ => by rw [m.Γ_swap_left,m.Γ_swap_right,neg_neg]
lemma dd2 (p q a b) (ha : a<2) (hb : b<2) : SpinOrbitals.δ (2*p+a) (2*q+b)=if a=b then de p q else 0 := by
  unfold SpinOrbitals.δ de; split_ifs <;> first | rfl | omega
def S4 (f : ℕ → ℕ → ℕ → ℕ → ℝ) := ∑ p ∈ range nM, ∑ q ∈ range nM, ∑ r ∈ range nM, ∑ s ∈ range nM, f p q r s
def Gr (f : ℕ → ℕ → ℕ → ℕ → ℝ) := ∀ t, 0≤S4 fun p q r s => z4 t p q r s*f p q r s
lemma gr (u : ℕ → ℕ → Fock) : Gr fun p q r s => ⟪u p q,u r s⟫ := by
  intro t
  --> t : ℕ  ⊢ 0 ≤ S4 fun p q r s => z4 t p q r s * (fun p q r s => inner ℝ (u p q) (u r s)) p q r s
  let e (x : ℕ×ℕ) := x.1*nM+x.2
  let I := range nM ×ˢ range nM
  have := sum_nonneg fun k (_ : k ∈ range (zr t) ×ˢ I.image fun x => pp (e x)) => nng (∑ x ∈ I, (if pp (e x)=k.2 then zF t (e x) k.1 else 0) • u x.1 x.2)
  --> this : 0 ≤ ∑ i ∈ range (zr t) ×ˢ image (fun x => pp (e x)) I, inner ℝ (∑ x ∈ I, (if pp (e x) = i.2 then zF t (e x) i.1 else 0) • u x.1 x.2) (∑ x ∈ I, (if pp (e x) = i.2 then zF t (e x) i.1 else 0) • u x.1 x.2)
  simp only [iss] at this; rw [← sum_comm_cycle] at this
  --> this : 0 ≤ ∑ x ∈ I, ∑ y ∈ I, ∑ z ∈ …, ((if pp (e x) = z.2 then zF t (e x) z.1 else 0) * if pp (e y) = z.2 then zF t (e y) z.1 else 0) * inner ℝ (u x.1 x.2) (u y.1 y.2)
  refine this.trans_eq (Eq.trans (b:=∑ x ∈ I, ∑ y ∈ I, z4 t x.1 x.2 y.1 y.2*⟪u x.1 x.2,u y.1 y.2⟫) ?_ (by simp only [I,sum_product,S4]))
  --> ⊢ ∑ x ∈ I, ∑ y ∈ I, ∑ z ∈ range (zr t) ×ˢ image (fun x => pp (e x)) I, ((if pp (e x) = z.2 then zF t (e x) z.1 else 0) * if pp (e y) = z.2 then zF t (e y) z.1 else 0) * inner ℝ (u x.1 x.2) (u y.1 y.2) = ∑ x ∈ I, ∑ y ∈ I, z4 t x.1 x.2 y.1 y.2 * inner ℝ (u x.1 x.2) (u y.1 y.2)
  refine sum_congr rfl fun x hx => sum_congr rfl fun y hy => ?_
  --> x : ℕ × ℕ;  hx : x ∈ I;  y : ℕ × ℕ;  hy : y ∈ I
  --> ⊢ ∑ z ∈ range (zr t) ×ˢ image (fun x => pp (e x)) I, ((if pp (e x) = z.2 then zF t (e x) z.1 else 0) * if pp (e y) = z.2 then zF t (e y) z.1 else 0) * inner ℝ (u x.1 x.2) (u y.1 y.2) = z4 t x.1 x.2 y.1 y.2 * inner ℝ (u x.1 x.2) (u y.1 y.2)
  rw [← sum_mul,sum_product]; congr 1
  --> ⊢ (∑ x_1 ∈ range (zr t), ∑ y_1 ∈ image (fun x => pp (e x)) I, (if pp (e x) = (x_1, y_1).2 then zF t (e x) (x_1, y_1).1 else 0) * if pp (e y) = (x_1, y_1).2 then zF t (e y) (x_1, y_1).1 else 0) = z4 t x.1 x.2 y.1 y.2
  change _=zZ t (max (e x) (e y)) (min (e x) (e y))
  --> ⊢ … = zZ t (max (e x) (e y)) (min (e x) (e y))
  simp only [mul_ite,mul_zero,sum_ite_eq,mem_image_of_mem (fun x => pp (e x)) hy,if_true]
  --> ⊢ ∑ x_1 ∈ range (zr t), (if pp (e x) = pp (e y) then zF t (e x) x_1 else 0) * zF t (e y) x_1 = …
  generalize e x=i; generalize e y=j
  --> i j : ℕ
  --> ⊢ ∑ x ∈ range (zr t), (if pp i = pp j then zF t i x else 0) * zF t j x = zZ t (max i j) (min i j)
  rcases le_total i j with h|h <;> by_cases c : pp i=pp j <;> simp [zZ,h,c,eq_comm (a:=pp j),mul_comm]
lemma Gr.add {f g} (a : Gr f) (b : Gr g) : Gr fun p q r s => f p q r s+g p q r s := fun t => by
  --> ⊢ 0 ≤ S4 fun p q r s => z4 t p q r s * (fun p q r s => f p q r s + g p q r s) p q r s
  simpa only [S4,mul_add,sum_add_distrib] using add_nonneg (a t) (b t)
lemma Gr.eq {f g : ℕ → ℕ → ℕ → ℕ → ℝ} (a : Gr f) (h : ∀ p q r s, f p q r s=g p q r s) : Gr g := by simpa only [Gr,h] using a
lemma cQ : Gr fun p q r s => Ga m p q r s+4*(de q s*de p r)-2*(de p s*de q r)-2*(de p r*ga m q s)-2*(de q s*ga m p r)+de p s*ga m q r+de q r*ga m p s := by
  have g (a b) := gr fun p q => m.c (2*p+a) (m.c (2*q+b) m.Ψ)
  --> g : ∀ (a b : ℕ), Gr fun p q r s => inner ℝ ((m.c (2 * p + a)) ((m.c (2 * q + b)) m.Ψ)) ((m.c (2 * r + a)) ((m.c (2 * s + b)) m.Ψ))
  refine ((((g 0 0).add (g 0 1)).add (g 1 0)).add (g 1 1)).eq fun p q r s => ?_
  --> p q r s : ℕ
  --> ⊢ inner ℝ ((m.c (2 * p + 0)) ((m.c (2 * q + 0)) m.Ψ)) ((m.c (2 * r + 0)) ((m.c (2 * s + 0)) m.Ψ)) + inner ℝ ((m.c (2 * p + 0)) ((m.c (2 * q + 1)) m.Ψ)) ((m.c (2 * r + 0)) ((m.c (2 * s + 1)) m.Ψ)) + inner ℝ ((m.c (2 * p + 1)) ((m.c (2 * q + 0)) m.Ψ)) ((m.c (2 * r + 1)) ((m.c (2 * s + 0)) m.Ψ)) + inner ℝ ((m.c (2 * p + 1)) ((m.c (2 * q + 1)) m.Ψ)) ((m.c (2 * r + 1)) ((m.c (2 * s + 1)) m.Ψ)) = …
  simp only [real_inner_comm (m.c (2*r+_) (m.c (2*s+_) _)) (m.c (2*p+_) _)]
  --> ⊢ inner ℝ … ((m.c (2 * p + 0)) ((m.c (2 * q + 0)) m.Ψ)) + inner ℝ … ((m.c (2 * p + 0)) ((m.c (2 * q + 1)) m.Ψ)) + inner ℝ … ((m.c (2 * p + 1)) ((m.c (2 * q + 0)) m.Ψ)) + inner ℝ … ((m.c (2 * p + 1)) ((m.c (2 * q + 1)) m.Ψ)) = …
  simp (disch := omega) only [m.Q,dd2,Ga,ga,sum_range_succ,sum_range_zero,if_true,if_false,one_ne_zero,zero_ne_one,de,eq_comm (a:=r),eq_comm (a:=s)]; ring
lemma cS : Gr fun p q r s => de q s*ga m p r+Ga m p s q r := by
  refine (gr fun p q => m.c (2*q+0) (v1 m 0 p)+m.c (2*q+1) (v1 m 1 p)).eq fun p q r s => ?_
  --> p q r s : ℕ
  --> ⊢ inner ℝ ((m.c (2 * q + 0)) (v1 m 0 p) + (m.c (2 * q + 1)) (v1 m 1 p)) ((m.c (2 * s + 0)) (v1 m 0 r) + (m.c (2 * s + 1)) (v1 m 1 r)) = de q s * ga m p r + Ga m p s q r
  simp (disch := omega) only [v1,inner_add_left,inner_add_right,m.G,dd2,Ga,ga,sum_range_succ,sum_range_zero,if_true,if_false,one_ne_zero,zero_ne_one,m.Γ_swap_right _ _ (2*r+_) (2*q+_)]; ring
lemma cT : Gr fun p q r s => 3*(de q s*ga m p r)-2*Ga m p s r q-Ga m p s q r := by
  have g (a b) := gr fun p q => m.c (2*q+a) (v1 m b p)
  --> g : ∀ (a b : ℕ), Gr fun p q r s => inner ℝ ((m.c (2 * q + a)) (v1 m b p)) ((m.c (2 * s + a)) (v1 m b r))
  refine (((((gr fun p q => m.c (2*q+0) (v1 m 0 p)-m.c (2*q+1) (v1 m 1 p)).add (g 0 1)).add (g 0 1)).add (g 1 0)).add (g 1 0)).eq fun p q r s => ?_
  --> p q r s : ℕ  ⊢ (long)
  simp (disch := omega) only [v1,inner_sub_left,inner_sub_right,m.G,dd2,Ga,ga,sum_range_succ,sum_range_zero,if_true,if_false,one_ne_zero,zero_ne_one,m.Γ_swap_right _ _ (2*r+_) (2*q+_)]; ring
lemma tot {s t} (hs : s<2) (ht : t<2) (p) : m.total t (v1 m s p)=(3-de s t) • v1 m s p := by
  rw [v1,m.total_a,m.total_Ψ,map_smul,← sub_smul]; congr 1
  --> ⊢ ↑(spinCount 6 3 t) - SpinOrbitals.δ ((2 * p + s) % 2) t = 3 - de s t
  interval_cases s <;> interval_cases t <;> simp [spinCount,SpinOrbitals.δ,de]
lemma part {s t} (hs : s<2) (ht : t<2) (n) (c : ℕ → ℝ) (u) (hu : u=∑ p ∈ range n, c p • v1 m s p) : ∑ q ∈ range n, ⟪m.a (2*q+t) u,m.a (2*q+t) u⟫ ≤ (3-de s t)*⟪u,u⟫ := by
  have := m.le_total t ((range n).image (2*·+t)) u (by simp; /-> ⊢ ∀ a < n, t ≤ 1 -/ omega)
  --> this : ∑ p ∈ image (fun x => 2 * x + t) (range n), inner ℝ ((m.a p) u) ((m.a p) u) ≤ inner ℝ u ((m.total t) u)
  rwa [sum_image (by intro a _ b _ h; simpa using h),show m.total t u=(3-de s t) • u by simp only [hu,map_sum,map_smul,tot m hs ht,smul_sum,smul_smul,mul_comm],real_inner_smul_right] at this
lemma cC : psd nM fun p r => 5*ga m p r-∑ q ∈ range nM, Ga m p q r q := by
  intro c
  --> c : ℕ → ℝ
  have k (s t) (hs : s<2) (ht : t<2) : ∑ q ∈ range nM, quad nM (fun p r => m.Γ (2*p+s) (2*q+t) (2*r+s) (2*q+t)) c ≤ (3-de s t)*quad nM (fun p r => m.γ (2*p+s) (2*r+s)) c := by
    have := part m hs ht nM c _ rfl
    --> this : ∑ q ∈ range nM, inner ℝ ((m.a (2 * q + t)) (∑ p ∈ range nM, c p • v1 m s p)) ((m.a (2 * q + t)) (∑ p ∈ range nM, c p • v1 m s p)) ≤ (3 - de s t) * inner ℝ (∑ p ∈ range nM, c p • v1 m s p) (∑ p ∈ range nM, c p • v1 m s p)
    simp only [map_sum,map_smul,iss,mul_right_comm (c _) (c _)] at this; /-> this : ∑ x ∈ range nM, ∑ x_1 ∈ range nM, ∑ x_2 ∈ range nM, c x_1 * inner ℝ ((m.a (2 * x + t)) (v1 m s x_1)) ((m.a (2 * x + t)) (v1 m s x_2)) * c x_2 ≤ (3 - de s t) * ∑ x ∈ range nM, ∑ x_1 ∈ range nM, c x * inner ℝ (v1 m s x) (v1 m s x_1) * c x_1 -/ exact this
  have := sum_le_sum fun s hs => sum_le_sum fun t ht => k s t (mem_range.1 hs) (mem_range.1 ht)
  --> this : ∑ i ∈ range 2, ∑ i_1 ∈ range 2, ∑ q ∈ range nM, quad nM (fun p r => m.Γ (2 * p + i) (2 * q + i_1) (2 * r + i) (2 * q + i_1)) c ≤ ∑ i ∈ range 2, ∑ i_1 ∈ range 2, (3 - de i i_1) * quad nM (fun p r => m.γ (2 * p + i) (2 * r + i)) c
  change 0≤quad nM _ c
  --> ⊢ 0 ≤ quad nM (fun p r => 5 * ga m p r - ∑ q ∈ range nM, Ga m p q r q) c
  simp only [ga,Ga,quad_sub,quad_mul,quad_sum]
  --> ⊢ 0 ≤ 5 * ∑ a ∈ range 2, quad nM (fun i j => m.γ (2 * i + a) (2 * j + a)) c - ∑ x ∈ range nM, ∑ x_1 ∈ range 2, ∑ a ∈ range 2, quad nM (fun i j => m.Γ (2 * i + x_1) (2 * x + a) (2 * j + x_1) (2 * x + a)) c
  simp [sum_range_succ,sum_add_distrib,de] at this ⊢; linarith
lemma s2 (n) (f : ℕ → ℝ) : ∑ p ∈ range (2*n), f p=∑ p ∈ range n, ∑ s ∈ range 2, f (2*p+s) := …  -- left out, as it's much like another proof
lemma cN : 0 ≤ ∑ p ∈ range nM, ∑ q ∈ range nM, Ga m p q p q-10*∑ p ∈ range nM, ga m p p+30 := by
  have := integ m (range (2*nM)) 5 m.Ψ
  --> this : 0 ≤ ∑ p ∈ range (2 * nM), ∑ q ∈ range (2 * nM), inner ℝ ((m.a q) ((m.a p) m.Ψ)) ((m.a q) ((m.a p) m.Ψ)) - 2 * ↑5 * ∑ p ∈ range (2 * nM), inner ℝ ((m.a p) m.Ψ) ((m.a p) m.Ψ) + ↑5 * (↑5 + 1) * inner ℝ m.Ψ m.Ψ
  simp only [s2,m.normal,Ga,ga,SpinOrbitals.γ,SpinOrbitals.Γ,sum_range_succ,sum_range_zero,zero_add,sum_add_distrib,Int.cast_ofNat] at this ⊢; linarith
variable (h : So.Facts)
include h
lemma sos : 0 ≤ S4 (fun p q r s => c2 p q r s*Ga m p q r s)+∑ p ∈ range nM, ∑ r ∈ range nM, c1 p r*ga m p r+c0 := by
  have a := cQ m 0; have b := cS m 1; have c := cT m 2
  --> a : 0 ≤ S4 fun p q r s => z4 0 p q r s * (fun p q r s => Ga m p q r s + 4 * (de q s * de p r) - 2 * (de p s * de q r) - 2 * (de p r * ga m q s) - 2 * (de q s * ga m p r) + de p s * ga m q r + de q r * ga m p s) p q r s
  --> b : 0 ≤ S4 fun p q r s => z4 1 p q r s * (fun p q r s => de q s * ga m p r + Ga m p s q r) p q r s
  --> c : 0 ≤ S4 fun p q r s => z4 2 p q r s * (fun p q r s => 3 * (de q s * ga m p r) - 2 * Ga m p s r q - Ga m p s q r) p q r s
  have d := psd_trace h.1.1 (cC m) fun p _ r _ => by
    --> p : ℕ;  x✝¹ : p < nM;  r : ℕ;  x✝ : r < nM
    --> ⊢ 5 * ga m p r - ∑ q ∈ range nM, Ga m p q r q = 5 * ga m r p - ∑ q ∈ range nM, Ga m r q p q
    simp only [ga,Ga,m.γ_comm (2*p+_) (2*r+_),m.Γ_comm (2*p+_) _ (2*r+_)]
  --> d : 0 ≤ ∑ i ∈ range nM, ∑ j ∈ range nM, zC i j * (5 * ga m i j - ∑ q ∈ range nM, Ga m i q j q)
  have e := mul_nonneg h.1.2.1 (cN m)
  --> e : 0 ≤ zN * (∑ p ∈ range nM, ∑ q ∈ range nM, Ga m p q p q - 10 * ∑ p ∈ range nM, ga m p p + 30)
  have r1 (t) : S4 (fun p q r s => z4 t p q r s*Ga m p s q r)=S4 fun p q r s => z4 t p r s q*Ga m p q r s := sc fun _ _ => sum_comm_cycle
  have r2 : S4 (fun p q r s => z4 2 p q r s*Ga m p s r q)=S4 fun p q r s => z4 2 p s r q*Ga m p q r s := sc fun _ _ => sum_comm_cycle.trans (sc fun _ _ => sum_comm)
  have u (f : ℕ → ℕ → ℕ → ℝ) : ∑ p ∈ range nM, ∑ q ∈ range nM, ∑ r ∈ range nM, f p q r*ga m p r=∑ p ∈ range nM, ∑ r ∈ range nM, ∑ q ∈ range nM, f p q r*ga m p r := sc fun _ _ => sum_comm
  have v (f : ℕ → ℕ → ℕ → ℝ) : ∑ q ∈ range nM, ∑ p ∈ range nM, ∑ r ∈ range nM, f p q r*ga m p r=∑ p ∈ range nM, ∑ r ∈ range nM, ∑ q ∈ range nM, f p q r*ga m p r := sum_comm_cycle.symm
  have w : ∑ p ∈ range nM, ∑ q ∈ range nM, ∑ r ∈ range nM, zC p r*Ga m p q r q=∑ p ∈ range nM, ∑ r ∈ range nM, zC p r*∑ q ∈ range nM, Ga m p q r q := sc fun _ _ => by rw [sum_comm]; /-> x✝¹ : ℕ;  x✝ : x✝¹ < nM  ⊢ ∑ y ∈ range nM, ∑ x ∈ range nM, zC x✝¹ y * Ga m x✝¹ x y x = ∑ r ∈ range nM, zC x✝¹ r * ∑ q ∈ range nM, Ga m x✝¹ q r q -/ simp only [mul_sum]
  have r0 := r1 1; replace r1 := r1 2
  --> r0 : (S4 fun p q r s => z4 1 p q r s * Ga m p s q r) = S4 fun p q r s => z4 1 p r s q * Ga m p q r s
  --> r1 : (S4 fun p q r s => z4 2 p q r s * Ga m p s q r) = S4 fun p q r s => z4 2 p r s q * Ga m p q r s
  simp +contextual only [S4,c2,c1,c0,mul_add,mul_sub,add_mul,sub_mul,sum_mul,sum_add_distrib,sum_sub_distrib,de,ite_mul,mul_ite,zero_mul,mul_zero,one_mul,mul_one,sum_ite_irrel,sum_const_zero,sum_ite_eq,if_true,mul_assoc] at a b c d r0 r1 r2 ⊢
  --> b : 0 ≤ ∑ x ∈ range nM, ∑ x_1 ∈ range nM, ∑ x_2 ∈ range nM, z4 1 x x_1 x_2 x_1 * ga m x x_2 + ∑ x ∈ range nM, ∑ x_1 ∈ range nM, ∑ x_2 ∈ range nM, ∑ x_3 ∈ range nM, z4 1 x x_1 x_2 x_3 * Ga m x x_3 x_1 x_2
  --> c : 0 ≤ ∑ x ∈ range nM, ∑ x_1 ∈ range nM, ∑ x_2 ∈ range nM, z4 2 x x_1 x_2 x_1 * (3 * ga m x x_2) - ∑ x ∈ range nM, ∑ x_1 ∈ range nM, ∑ x_2 ∈ range nM, ∑ x_3 ∈ range nM, z4 2 x x_1 x_2 x_3 * (2 * Ga m x x_3 x_2 x_1) - ∑ x ∈ range nM, ∑ x_1 ∈ range nM, ∑ x_2 ∈ range nM, ∑ x_3 ∈ range nM, z4 2 x x_1 x_2 x_3 * Ga m x x_3 x_1 x_2
  --> d : 0 ≤ ∑ x ∈ range nM, ∑ x_1 ∈ range nM, zC x x_1 * (5 * ga m x x_1) - ∑ x ∈ range nM, ∑ x_1 ∈ range nM, zC x x_1 * ∑ q ∈ range nM, Ga m x q x_1 q
  --> r0 : ∑ x ∈ range nM, ∑ x_1 ∈ range nM, ∑ x_2 ∈ range nM, ∑ x_3 ∈ range nM, z4 1 x x_1 x_2 x_3 * Ga m x x_3 x_1 x_2 = ∑ x ∈ range nM, ∑ x_1 ∈ range nM, ∑ x_2 ∈ range nM, ∑ x_3 ∈ range nM, z4 1 x x_2 x_3 x_1 * Ga m x x_1 x_2 x_3
  --> r1 : ∑ x ∈ range nM, ∑ x_1 ∈ range nM, ∑ x_2 ∈ range nM, ∑ x_3 ∈ range nM, z4 2 x x_1 x_2 x_3 * Ga m x x_3 x_1 x_2 = ∑ x ∈ range nM, ∑ x_1 ∈ range nM, ∑ x_2 ∈ range nM, ∑ x_3 ∈ range nM, z4 2 x x_2 x_3 x_1 * Ga m x x_1 x_2 x_3
  --> r2 : ∑ x ∈ range nM, ∑ x_1 ∈ range nM, ∑ x_2 ∈ range nM, ∑ x_3 ∈ range nM, z4 2 x x_1 x_2 x_3 * Ga m x x_3 x_2 x_1 = ∑ x ∈ range nM, ∑ x_1 ∈ range nM, ∑ x_2 ∈ range nM, ∑ x_3 ∈ range nM, z4 2 x x_3 x_2 x_1 * Ga m x x_1 x_2 x_3
  --> ⊢ (long)
  simp only [mul_left_comm (z4 ..),mul_left_comm (zC ..),mul_comm (z4 ..) 2,mul_comm (z4 ..) 4,← mul_sum,u,v] at a b c d ⊢
  --> b : 0 ≤ ∑ p ∈ range nM, ∑ r ∈ range nM, ∑ q ∈ range nM, z4 1 p q r q * ga m p r + …
  --> c : 0 ≤ 3 * ∑ p ∈ range nM, ∑ r ∈ range nM, ∑ q ∈ range nM, z4 2 p q r q * ga m p r - 2 * ∑ i ∈ range nM, ∑ i_1 ∈ range nM, ∑ i_2 ∈ range nM, ∑ i_3 ∈ range nM, z4 2 i i_1 i_2 i_3 * Ga m i i_3 i_2 i_1 - …
  --> d : 0 ≤ 5 * ∑ i ∈ range nM, ∑ i_1 ∈ range nM, zC i i_1 * ga m i i_1 - …  ⊢ (long)
  linarith
def vb (s e : ℕ) := ∑ p ∈ range nL, bE e p • v1 m s p
def vy (s t r : ℕ) := ∑ p ∈ range nL, ∑ q ∈ range nL, yF r p q • v2 m s t p q
lemma ybound : ∑ s ∈ range 2, ∑ t ∈ range 2, ∑ r ∈ range nY, ⟪vy m s t r,vy m s t r⟫ ≤ 2*∑ s ∈ range 2, ∑ e ∈ range nL, ⟪vb m s e,vb m s e⟫ := by
  obtain ⟨-,⟨hy,l0,l1,l2⟩,hp,-⟩ := h
  --> hy : ∀ r < nY, ys r < 2;  l0 : 0 < lam 1;  l1 : lam 1 ≤ lam 0;  l2 : 6 * lam 0 + 4 * lam 1 ≤ 1
  --> hp : ∀ s < 2, psd nY fun r t => lam s * de r t - ∑ e ∈ range nL, ∑ q ∈ range nL, yM s r e q * yM s t e q
  let Y s t r := ∑ p ∈ range nL, ∑ q ∈ range nL, yB r p q • v2 m s t p q
  have e (s t r) : vy m s t r=Y s t r-sg r • Y t s r := by
    simp only [vy,Y,yF,add_smul,sum_add_distrib,sub_eq_add_neg,smul_sum,← sum_neg_distrib]; congr 1
    --> ⊢ ∑ x ∈ range nL, ∑ x_1 ∈ range nL, (sg r * yB r x_1 x) • v2 m s t x x_1 = ∑ x ∈ range nL, ∑ x_1 ∈ range nL, -(sg r • yB r x x_1 • v2 m t s x x_1)
    rw [sum_comm]; /-> ⊢ ∑ y ∈ range nL, ∑ x ∈ range nL, (sg r * yB r y x) • v2 m s t x y = … -/ exact sc fun p _ => sc fun q _ => by simp only [v2,v1]; /-> p : ℕ;  x✝¹ : p < nL;  q : ℕ;  x✝ : q < nL  ⊢ (sg r * yB r p q) • (m.a (2 * p + t)) ((m.a (2 * q + s)) m.Ψ) = -(sg r • yB r p q • (m.a (2 * q + s)) ((m.a (2 * p + t)) m.Ψ)) -/ rw [m.aa,smul_neg,mul_smul]
  let w s t (x : ℕ×ℕ) := m.a (2*x.2+t) (vb m s x.1)
  let I := range nL ×ˢ range nL
  let N z s t := ∑ r ∈ range nY, if ys r=z then ⟪vy m s t r,vy m s t r⟫ else 0
  let b s := ∑ e ∈ range nL, ⟪vb m s e,vb m s e⟫
  let W s t := ∑ x ∈ I, ⟪w s t x,w s t x⟫
  let T (c : ℝ) s t := ∑ x ∈ I, ⟪w s t x-c • w t s x,w s t x-c • w t s x⟫
  have y (s t r) : ∑ x ∈ I, yY r x.1 x.2 • w s t x=Y s t r := by
    simp only [I,w,sum_product,vb,map_sum,map_smul,smul_sum,Y,yB,sum_smul,mul_smul,v2]
    --> ⊢ ∑ x ∈ range nL, ∑ x_1 ∈ range nL, ∑ x_2 ∈ range nL, yY r x x_1 • bE x x_2 • (m.a (2 * x_1 + t)) (v1 m s x_2) = ∑ x ∈ range nL, ∑ q ∈ range nL, ∑ x_1 ∈ range nL, yY r x_1 q • bE x_1 x • (m.a (2 * q + t)) (v1 m s x)
    exact sum_comm_cycle.trans (sc fun _ _ => sum_comm)
  have k (z s t) (hz : z<2) : N z s t ≤ lam z*T (if z=0 then 1 else -1) s t := by
    have l : 0<lam z := by interval_cases z <;> linarith
    refine le_trans (le_of_eq (sc fun r _ => ?_)) (bes I nY (fun r x => yM z r x.1 x.2) l (by simpa only [I,sum_product] using hp z hz) _ (fun r => if ys r=z then vy m s t r else 0) fun r => ?_)
    --> r : ℕ;  x✝ : r < nY
    --> ⊢ (if ys r = z then inner ℝ (vy m s t r) (vy m s t r) else 0) = inner ℝ (if ys r = z then vy m s t r else 0) (if ys r = z then vy m s t r else 0)
    · split_ifs <;> simp
    --> r : ℕ
    --> ⊢ ∑ i ∈ I, yM z r i.1 i.2 • (w s t i - (if z = 0 then 1 else -1) • w t s i) = if ys r = z then vy m s t r else 0
    by_cases c : ys r=z
    --> c : ys r = z
    · simp only [yM,c,if_true,e,← y,sg,smul_sub,sum_sub_distrib,smul_sum,smul_smul,mul_comm]
    --> c : ¬ys r = z
    · simp [yM,c]
  have p (s t) (hs : s<2) (ht : t<2) : W s t ≤ (3-de s t)*b s := by
    simp only [W,I,sum_product,b,mul_sum]; /-> ⊢ ∑ x ∈ range nL, ∑ y ∈ range nL, inner ℝ (w s t (x, y)) (w s t (x, y)) ≤ ∑ i ∈ range nL, (3 - de s t) * inner ℝ (vb m s i) (vb m s i) -/ exact sum_le_sum fun e _ => part m hs ht nL (bE e) _ rfl
  have b0 (s) : 0≤b s := sum_nonneg fun _ _ => nng _
  have sp (s t) : ∑ r ∈ range nY, ⟪vy m s t r,vy m s t r⟫ ≤ lam 0*T 1 s t+lam 1*T (-1) s t := by
    refine le_trans (le_of_eq ?_) (add_le_add (k 0 s t (by simp)) (k 1 s t (by simp)))
    --> ⊢ ∑ r ∈ range nY, inner ℝ (vy m s t r) (vy m s t r) = N 0 s t + N 1 s t
    simp only [N,← sum_add_distrib]; refine sc fun r hr => ?_
    --> r : ℕ;  hr : r < nY
    --> ⊢ inner ℝ (vy m s t r) (vy m s t r) = (if ys r = 0 then inner ℝ (vy m s t r) (vy m s t r) else 0) + if ys r = 1 then inner ℝ (vy m s t r) (vy m s t r) else 0
    have := hy r hr; /-> this : ys r < 2 -/ split_ifs <;> first | omega | simp
  have q (s t) : T 1 s t=2*(W s t+W t s)-T (-1) s t := by
    simp only [T,W,real_inner_sub_sub_self,real_inner_smul_left,real_inner_smul_right,sum_add_distrib,sum_sub_distrib,← mul_sum]; /-> ⊢ ∑ x ∈ I, inner ℝ (w s t x) (w s t x) - 2 * (1 * ∑ i ∈ I, inner ℝ (w s t i) (w t s i)) + 1 * (1 * ∑ i ∈ I, inner ℝ (w t s i) (w t s i)) = 2 * (∑ x ∈ I, inner ℝ (w s t x) (w s t x) + ∑ x ∈ I, inner ℝ (w t s x) (w t s x)) - (∑ x ∈ I, inner ℝ (w s t x) (w s t x) - 2 * (-1 * ∑ i ∈ I, inner ℝ (w s t i) (w t s i)) + -1 * (-1 * ∑ i ∈ I, inner ℝ (w t s i) (w t s i))) -/ ring
  have k1 (s) (hs : s<2) : lam 0*T 1 s s+lam 1*T (-1) s s ≤ lam 1*(8*b s) := by
    have z : T 1 s s=0 := by simp [T]
    have := p s s hs hs; rw [de,if_pos rfl] at this
    --> this : W s s ≤ (3 - 1) * b s
    rw [z,mul_zero,zero_add]; /-> ⊢ lam 1 * T (-1) s s ≤ lam 1 * (8 * b s) -/ exact mul_le_mul_of_nonneg_left (by linarith [q s s]) l0.le
  have k2 (s t) (hs : s<2) (ht : t<2) (n : s≠t) : lam 0*T 1 s t+lam 1*T (-1) s t ≤ lam 0*(6*(b s+b t)) := by
    have z : 0≤T (-1) s t := sum_nonneg fun _ _ => nng _
    have a := p s t hs ht; have c := p t s ht hs; simp only [de,n,n.symm,if_false] at a c
    --> a : W s t ≤ (3 - 0) * b s;  c : W t s ≤ (3 - 0) * b t
    have : T 1 s t+T (-1) s t ≤ 6*(b s+b t) := by linarith [q s t]
    linarith [mul_le_mul_of_nonneg_left this (l0.le.trans l1),mul_le_mul_of_nonneg_right l1 z]
  change _ ≤ 2*∑ s ∈ range 2, b s
  --> ⊢ ∑ s ∈ range 2, ∑ t ∈ range 2, ∑ r ∈ range nY, inner ℝ (vy m s t r) (vy m s t r) ≤ 2 * ∑ s ∈ range 2, b s
  simp only [sum_range_succ,sum_range_zero]
  --> ⊢ 0 + (0 + ∑ r ∈ range nY, inner ℝ (vy m 0 0 r) (vy m 0 0 r) + ∑ r ∈ range nY, inner ℝ (vy m 0 1 r) (vy m 0 1 r)) + (0 + ∑ r ∈ range nY, inner ℝ (vy m 1 0 r) (vy m 1 0 r) + ∑ r ∈ range nY, inner ℝ (vy m 1 1 r) (vy m 1 1 r)) ≤ 2 * (0 + b 0 + b 1)
  linarith [sp 0 0,sp 0 1,sp 1 0,sp 1 1,k1 0 (by simp),k1 1 (by simp),k2 0 1 (by simp) (by simp) (by simp),k2 1 0 (by simp) (by simp) (by simp),mul_le_mul_of_nonneg_right l2 (add_nonneg (b0 0) (b0 1))]
end B
end
end

-- Module On
def On.Facts : Prop :=
  (((Numerics.«nn») ≤ (Numerics.«nN»)) ∧ (∀ «A» : ℕ, «A» < (3 : ℕ) → ((0 : ℝ) < (Numerics.«et» «A»)))) ∧
  (Numerics.psd ((2 : ℕ) * (Numerics.«nL»)) fun «p» «q» : ℕ => ((Numerics.«de» «p» «q») - ((Numerics.«de» («p» % (2 : ℕ)) («q» % (2 : ℕ))) * (Numerics.«oS» («p» / (2 : ℕ)) («q» / (2 : ℕ)))))) ∧
  (∀ «A» : ℕ, «A» < (3 : ℕ) → (Numerics.psd (30 : ℕ) fun «i» «j» : ℕ => ((-(∑ «a» ∈ Finset.range (Numerics.«nN»), ((Numerics.«xU» «A» «i» «a») * (Numerics.«hU» «A» «j» «a»)))) - (Numerics.«de» «i» «j»)))) ∧
  (Numerics.psd Numerics.«kk» fun «k» «l» : ℕ => ((((2 : ℝ) * (if («l» < (Numerics.«nL»)) then (Numerics.«xC» «k» «l») else (0 : ℝ))) - (∑ «A» ∈ Finset.range (3 : ℕ), ((Numerics.«al» «A») * (Numerics.«eB» «A» «k» «l»)))) - (if ((«k» < (Numerics.«nL»)) ∧ («l» < (Numerics.«nL»))) then (Numerics.«a1» «k» «l») else (0 : ℝ)))) ∧
  True
section
open QM Numerics Finset
noncomputable section
namespace B
def cb (n : ℕ) (f : ℕ → Space → ℝ) (c : ℕ → ℝ) (x : Space) := ∑ a ∈ range n, c a*f a x
def bl (n : ℕ) (M : ℕ → ℕ → ℝ) (u v : ℕ → ℝ) := ∑ a ∈ range n, u a*∑ b ∈ range n, M a b*v b
lemma bl_eq {n} {M M' : ℕ → ℕ → ℝ} (h : ∀ a<n, ∀ b<n, M a b=M' a b) (u v : ℕ → ℝ) : ∑ a ∈ range n, ∑ b ∈ range n, u a*M a b*v b=bl n M' u v := by
  simp only [bl,mul_sum]; /-> ⊢ ∑ a ∈ range n, ∑ b ∈ range n, u a * M a b * v b = ∑ x ∈ range n, ∑ i ∈ range n, u x * (M' x i * v i) -/ exact sc fun a ha => sc fun b hb => by rw [h a ha b hb,mul_assoc]
lemma tcb {n f} (h : ∀ a<n, Trial (f a)) (c) : Trial (cb n f c) := Trial.sum (range n) fun a ha => (h a (mem_range.1 ha)).const_mul (c a)
lemma icb {n f} (h : ∀ a<n, Trial (f a)) (c) {g : Space → ℝ} (hg : Trial g) : ∫ x, cb n f c x*g x=∑ a ∈ range n, c a*∫ x, f a x*g x := by
  simp only [cb,sum_mul,mul_assoc,← integral_const_mul]; /-> ⊢ ∫ (x : Space), ∑ x_1 ∈ range n, c x_1 * (f x_1 x * g x) = ∑ x ∈ range n, ∫ (a : Space), c x * (f x a * g a) -/ exact integral_finsetSum _ fun a ha => by have := h a (mem_range.1 ha); /-> a : ℕ;  ha : a ∈ range n;  this : Trial (f a)  ⊢ Integrable (fun x => c a * (f a x * g x)) volume -/ fun_prop
lemma icb2 {n f g} (h : ∀ a<n, Trial (f a)) (k : ∀ a<n, Trial (g a)) (c d) : ∫ x, cb n f c x*cb n g d x=∑ a ∈ range n, ∑ b ∈ range n, c a*(∫ x, f a x*g b x)*d b :=
  integral_sum_mul_sum _ _ _ _ fun a ha b hb => by have := h a (mem_range.1 ha); have := k b (mem_range.1 hb); /-> this✝ : Trial (f a);  this : Trial (g b)  ⊢ Integrable (fun x => f a x * g b x) volume -/ fun_prop
def mv (K : ℕ) (z : ℕ → ℝ) (U : ℕ → ℕ → ℝ) (a : ℕ) := ∑ k ∈ range K, z k*U k a
lemma bl_r (n M u K z V) : bl n M u (mv K z V)=∑ k ∈ range K, bl n M u (V k)*z k := by
  simp only [bl,mv,mul_sum,sum_mul]; rw [sum_comm_cycle]; /-> ⊢ ∑ z_1 ∈ range K, ∑ x ∈ range n, ∑ y ∈ range n, u x * (M x y * (z z_1 * V z_1 y)) = ∑ x ∈ range K, ∑ x_1 ∈ range n, ∑ i ∈ range n, u x_1 * (M x_1 i * V x i) * z x -/ exact sc fun _ _ => sc fun _ _ => sc fun _ _ => by ring
lemma bl_q (n M K z U V) : quad K (fun k l => bl n M (U k) (V l)) z=bl n M (mv K z U) (mv K z V) := by
  simp only [quad,mul_assoc,← mul_sum,← bl_r]
  --> ⊢ ∑ x ∈ range K, z x * bl n M (U x) (mv K z V) = bl n M (mv K z U) (mv K z V)
  generalize mv K z V=v
  --> v : ℕ → ℝ  ⊢ ∑ x ∈ range K, z x * bl n M (U x) v = bl n M (mv K z U) v
  simp only [bl,mv,sum_mul]; rw [sum_comm]; /-> ⊢ ∑ x ∈ range K, z x * ∑ a ∈ range n, U x a * ∑ b ∈ range n, M a b * v b = ∑ y ∈ range K, ∑ x ∈ range n, z y * U y x * ∑ b ∈ range n, M x b * v b -/ simp only [mul_assoc,← mul_sum]
def orb (p : ℕ) := cb nn ph (oO p)
variable (h : Pt.Facts) (hb : Ba.Facts) (ho : On.Facts)
include hb ho
lemma torb (p) : Trial (orb p) := tcb (fun _ ha => tph hb (ha.trans_le ho.1.1)) _
include h
lemma iorb (p q) : ∫ x, orb p x*orb q x=oS p q := by
  have t (a) (ha : a<nn) := tph hb (ha.trans_le ho.1.1)
  --> t : ∀ a < nn, Trial (ph a)
  exact (icb2 t t _ _).trans (bl_eq (fun a ha b hc => iS h hb (ha.trans_le ho.1.1) (hc.trans_le ho.1.1)) _ _)
lemma atom {A} (hA : A<3) {f} (hf : Trial f) (v a : ℕ → ℝ) :
    2*(∫ x, cb nN ph a x*f x)-(bl nN (mH A) v v+1/et A*(bl nN (mJ A) v v-2*bl nN (mH A) v a+bl nN mS a a)+∑ i ∈ range 30, (form₁ (pot (vv A) A) (cb nN ph (xU A i)) f-bl nN (mH A) (xU A i) v)^2) ≤ form₁ (pot (vv A) A) f f+et A*∫ x, f x^2 := by
  have t (a) (ha : a<nN) := tph hb ha
  --> t : ∀ a < nN, Trial (ph a)
  have t' (a) (ha : a<nN) := top h hb ha A
  --> t' : ∀ a < nN, Trial (op A (ph a))
  have tp := tpot h (vv A) A
  --> tp : Tempered (pot (vv A) A)
  have tw := tpot h (w2 A) A
  --> tw : Tempered (pot (w2 A) A)
  have w : Weight (pot (vv A) A) := by fun_prop
  have s (v g) (hg : Trial g) : form₁ (pot (vv A) A) (cb nN ph v) g=∫ x, cb nN (fun a => op A (ph a)) v x*g x := by
    rw [icb t' _ hg]; /-> ⊢ form₁ (pot (vv A) A) (cb nN ph v) g = ∑ a ∈ range nN, v a * ∫ (x : Space), op A (ph a) x * g x -/ exact (form₁_sum w _ _ (fun a ha => t a (mem_range.1 ha)) hg).trans (sc fun a ha => by rw [sends h hb ha A hg])
  have H (v a) := (icb2 t' t v a).trans (bl_eq (fun a ha b hc => iH h hb ha hc A) _ _)
  --> H : ∀ (v a : ℕ → ℝ), ∫ (x : Space), cb nN (fun a => op A (ph a)) v x * cb nN ph a x = bl nN (mH A) v a
  have S := (icb2 t t a a).trans (bl_eq (fun a ha b hc => iS h hb ha hc) _ _)
  --> S : ∫ (x : Space), cb nN ph a x * cb nN ph a x = bl nN (fun a b => mS a b) a a
  have Q (v a) := (s v _ (tcb t a)).trans (H v a)
  --> Q : ∀ (v a : ℕ → ℝ), form₁ (pot (vv A) A) (cb nN ph v) (cb nN ph a) = bl nN (mH A) v a
  have J : ∫ x, cb nN (fun a => op A (ph a)) v x*cb nN (fun a => op A (ph a)) v x ≤ bl nN (mJ A) v v := by
    rw [icb2 t' t',← bl_eq fun a ha b hc => iJ h hb ha hc A]
    --> ⊢ ∑ a ∈ range nN, ∑ b ∈ range nN, (v a * ∫ (x : Space), op A (ph a) x * op A (ph b) x) * v b ≤ ∑ a ∈ range nN, ∑ b ∈ range nN, v a * ((∫ (x : Space), op A (ph a) x * op A (ph b) x) + ∫ (x : Space), (pot (w2 A) A x - pot (vv A) A x ^ 2) * ph a x * ph b x) * v b
    simp only [mul_add,add_mul,sum_add_distrib,le_add_iff_nonneg_right]
    --> ⊢ 0 ≤ ∑ x ∈ range nN, ∑ x_1 ∈ range nN, (v x * ∫ (x_2 : Space), (pot (w2 A) A x_2 - pot (vv A) A x_2 ^ 2) * ph x x_2 * ph x_1 x_2) * v x_1
    rw [← icb2 (f:=fun a x => (pot (w2 A) A x-pot (vv A) A x^2)*ph a x) (fun a ha => by have := t a ha; fun_prop) t]
    --> ⊢ 0 ≤ ∫ (x : Space), cb nN (fun a x => (pot (w2 A) A x - pot (vv A) A x ^ 2) * ph a x) v x * cb nN ph v x
    refine integral_nonneg_of_ae ?_
    --> ⊢ 0 ≤ᵐ[volume] fun x => cb nN (fun a x => (pot (w2 A) A x - pot (vv A) A x ^ 2) * ph a x) v x * cb nN ph v x
    filter_upwards [volume.ae_ne (nuc 0.83 A)] with x hx
    --> x : Space;  hx : x ≠ nuc 0.83 A
    --> ⊢ 0 x ≤ cb nN (fun a x => (pot (w2 A) A x - pot (vv A) A x ^ 2) * ph a x) v x * cb nN ph v x
    simp only [cb,mul_left_comm (v _),← mul_sum,mul_assoc]
    --> ⊢ 0 x ≤ (pot (w2 A) A x - pot (vv A) A x ^ 2) * ((∑ i ∈ range nN, v i * ph i x) * ∑ a ∈ range nN, v a * ph a x)
    exact mul_nonneg (sub_nonneg.2 (p4 h hA (norm_pos_iff.2 (sub_ne_zero.2 hx)))) (mul_self_nonneg _)
  have tv := tcb t v
  --> tv : Trial (cb nN ph v)
  have F := (isL2Form_form₁ w).toIsForm
  --> F : IsForm Trial (form₁ (pot (vv A) A))
  have td := F.closed (-1) _ _ tv hf
  --> td : Trial (-1 • cb nN ph v + f)
  have L := F.finite_rank_le (n:=30) (d:=fun _ => 1) (u:=fun i => cb nN ph (xU A i)) (by simpa [FewBelow] using few h hA) (fun _ _ => tcb t _) (by simp) (by simp only [Q]; exact ho.2.2.1 A hA) _ td
  --> L : 0 ≤ form₁ (pot (vv A) A) (-1 • cb nN ph v + f) (-1 • cb nN ph v + f) + ∑ i ∈ range 30, form₁ (pot (vv A) A) (cb nN ph (xU A i)) (-1 • cb nN ph v + f) ^ 2 / 1
  rw [F.linear _ td _ _ _ tv hf,F.symm _ _ td tv,F.symm _ _ td hf,F.linear _ hf _ _ _ tv hf,F.symm _ _ hf tv] at L
  --> L : 0 ≤ -1 * form₁ (pot (vv A) A) (cb nN ph v) (-1 • cb nN ph v + f) + (-1 * form₁ (pot (vv A) A) (cb nN ph v) f + form₁ (pot (vv A) A) f f) + …
  simp only [fun c => F.linear _ (tcb t c) (-1) _ _ tv hf,Q,div_one,neg_one_mul,neg_add_eq_sub,s v f hf] at L
  --> L : 0 ≤ (form₁ (pot (vv A) A) f f - ∫ (x : Space), cb nN (fun a => op A (ph a)) v x * f x) - ((∫ (x : Space), cb nN (fun a => op A (ph a)) v x * f x) - bl nN (mH A) v v) + ∑ x ∈ range 30, (form₁ (pot (vv A) A) (cb nN ph (xU A x)) f - bl nN (mH A) (xU A x) v) ^ 2
  have H' := H v a
  --> H' : ∫ (x : Space), cb nN (fun a => op A (ph a)) v x * cb nN ph a x = bl nN (mH A) v a
  have ta := tcb t a; have tr := tcb t' v
  --> ta : Trial (cb nN ph a);  tr : Trial (cb nN (fun a => op A (ph a)) v)
  generalize cb nN (fun a => op A (ph a)) v=r at J L H' tr
  --> r : Space → ℝ;  J : ∫ (x : Space), r x * r x ≤ bl nN (mJ A) v v
  --> L : 0 ≤ (form₁ (pot (vv A) A) f f - ∫ (x : Space), r x * f x) - ((∫ (x : Space), r x * f x) - bl nN (mH A) v v) + …
  --> H' : ∫ (x : Space), r x * cb nN ph a x = bl nN (mH A) v a;  tr : Trial r
  generalize cb nN ph a=g at S H' ta ⊢
  --> g : Space → ℝ;  S : ∫ (x : Space), g x * g x = bl nN (fun a b => mS a b) a a
  --> H' : ∫ (x : Space), r x * g x = bl nN (mH A) v a;  ta : Trial g
  --> ⊢ (2 * ∫ (x : Space), g x * f x) - … ≤ …
  have e := ho.1.2 A hA
  --> e : 0 < et A
  have k : 0 ≤ ∫ x, (et A*f x^2+2*(r x*f x)-2*(g x*f x)+1/et A*(r x*r x-2*(r x*g x)+g x*g x)) := integral_nonneg fun x =>
    (div_nonneg (sq_nonneg (et A*f x+r x-g x)) e.le).trans_eq (by field_simp; /-> x : Space  ⊢ (et A * f x + r x - g x) ^ 2 = et A * f x * (et A * f x + r x * 2 - g x * 2) + (r x * (r x - g x * 2) + g x ^ 2) -/ ring)
  simp (disch := fun_prop) only [integral_add,integral_sub,integral_const_mul] at k
  --> k : 0 ≤ (((et A * ∫ (a : Space), f a ^ 2) + 2 * ∫ (a : Space), r a * f a) - 2 * ∫ (a : Space), g a * f a) + 1 / et A * (((∫ (a : Space), r a * r a) - 2 * ∫ (a : Space), r a * g a) + ∫ (a : Space), g a * g a)
  rw [S,H'] at k
  --> k : 0 ≤ … + 1 / et A * ((∫ (a : Space), r a * r a) - 2 * bl nN (mH A) v a + bl nN (fun a b => mS a b) a a)
  linarith [mul_le_mul_of_nonneg_left J (one_div_pos.2 e).le]
lemma onebody {f} (hf : Trial f) : quad nL a1 (fun p => ∫ x, orb p x*f x) ≤ ∑ A ∈ range 3, al A*(form₁ (pot (vv A) A) f f+et A*∫ x, f x^2) := by
  let y A i := form₁ (pot (vv A) A) (cb nN ph (xU A i)) f
  let z k := if k<nL then ∫ x, orb k x*f x else y ((k-nL)/30) ((k-nL)%30)
  have t (a) (ha : a<nN) := tph hb ha
  --> t : ∀ a < nN, Trial (ph a)
  have le : nL≤kk := Nat.le_add_right ..
  have k (A) (hA : A<3) : 2*(∫ x, cb nN ph (mv kk z (aA A)) x*f x)-quad kk (eB A) z ≤ form₁ (pot (vv A) A) f f+et A*∫ x, f x^2 := by
    refine le_trans (le_of_eq (congrArg _ ?_)) (atom h hb ho hA hf (mv kk z (xV A)) (mv kk z (aA A)))
    --> ⊢ quad kk (eB A) z = bl nN (mH A) (mv kk z (xV A)) (mv kk z (xV A)) + 1 / et A * (bl nN (mJ A) (mv kk z (xV A)) (mv kk z (xV A)) - 2 * bl nN (mH A) (mv kk z (xV A)) (mv kk z (aA A)) + bl nN mS (mv kk z (aA A)) (mv kk z (aA A))) + ∑ i ∈ range 30, (form₁ (pot (vv A) A) (cb nN ph (xU A i)) f - bl nN (mH A) (xU A i) (mv kk z (xV A))) ^ 2
    unfold eB; simp only [quad_add,quad_mul,quad_sub,← bl_q]
    refine congrArg₂ _ rfl ?_
    --> ⊢ quad kk (fun i j => ∑ i_1 ∈ range 30, rY A i_1 i * rY A i_1 j) z = …
    rw [quad_sum]; refine sc fun i hi => ?_
    --> i : ℕ;  hi : i < 30  ⊢ quad kk (fun i_1 j => rY A i i_1 * rY A i j) z = …
    rw [quad_outer,← sq,bl_r]; congr 1
    --> ⊢ ∑ i_1 ∈ range kk, rY A i i_1 * z i_1 = … - ∑ k ∈ range kk, bl nN (mH A) (xU A i) (xV A k) * z k
    simp only [rY,sub_mul,sum_sub_distrib]; refine congrArg₂ _ ?_ rfl
    --> ⊢ ∑ x ∈ range kk, de x (nL + (30 * A + i)) * z x = form₁ (pot (vv A) A) (cb nN ph (xU A i)) f
    simp only [de,ite_mul,zero_mul,sum_ite_eq']
    --> ⊢ (if nL + (30 * A + i) ∈ range kk then 1 * z (nL + (30 * A + i)) else 0) = …
    simp [z,y,show nL+(30*A+i)<kk by unfold kk; omega,show (30*A+i)/30=A by omega,Nat.mod_eq_of_lt hi]
  refine le_trans ?_ (sum_le_sum fun A hA => mul_le_mul_of_nonneg_left (k A (mem_range.1 hA)) (h.1.2.2.2.1 A (mem_range.1 hA)).1.le)
  --> ⊢ … ≤ ∑ i ∈ range 3, al i * ((2 * ∫ (x : Space), cb nN ph (mv kk z (aA i)) x * f x) - quad kk (eB i) z)
  have P := quad_nonneg ho.2.2.2.1 z
  --> P : 0 ≤ quad kk (fun k l => (2 * if l < nL then xC k l else 0) - ∑ A ∈ range 3, al A * eB A k l - if k < nL ∧ l < nL then a1 k l else 0) z
  simp only [quad_sub,quad_mul,quad_sum] at P
  --> P : 0 ≤ 2 * quad kk (fun i j => if j < nL then xC i j else 0) z - ∑ x ∈ range 3, al x * quad kk (eB x) z - quad kk (fun i j => if i < nL ∧ j < nL then a1 i j else 0) z
  have e1 : quad kk (fun k l => if k<nL ∧ l<nL then a1 k l else 0) z=quad nL a1 (fun p => ∫ x, orb p x*f x) := by
    simp only [quad,ite_and,mul_ite,ite_mul,mul_zero,zero_mul,sum_ite_irrel,sum_const_zero,cut le]
    --> ⊢ ∑ i ∈ range nL, ∑ i_1 ∈ range nL, z i * a1 i i_1 * z i_1 = ∑ x ∈ range nL, ∑ x_1 ∈ range nL, (∫ (x_2 : Space), orb x x_2 * f x_2) * a1 x x_1 * ∫ (x : Space), orb x_1 x * f x
    exact sc fun p hp => sc fun q hq => by simp [z,hp,hq]
  have e2 : quad kk (fun k l => if l<nL then xC k l else 0) z=∑ A ∈ range 3, al A*∫ x, cb nN ph (mv kk z (aA A)) x*f x := by
    have a0 := (h.1.2.2.2.1 0 (by simp)).1
    --> a0 : 0 < al 0
    have e (k a) : ∑ A ∈ range 3, al A*aA A k a=∑ p ∈ range nL, xC k p*oX p a := by simp [sum_range_succ,aA]; field_simp; /-> ⊢ ∑ x ∈ range nL, xC k x * oX x a - al 1 * xA 0 k a - al 2 * xA 1 k a + al 1 * xA 0 k a + al 2 * xA 1 k a = ∑ x ∈ range nL, xC k x * oX x a -/ ring
    have o (p) (hp : p ∈ range nL) : z p=∑ a ∈ range nN, oX p a*∫ x, ph a x*f x := by
      simp only [z,mem_range.1 hp,if_true,oX,ite_mul,zero_mul,cut ho.1.1]; /-> ⊢ ∫ (x : Space), orb p x * f x = ∑ i ∈ range nn, oO p i * ∫ (x : Space), ph i x * f x -/ exact icb (fun a ha => t a (ha.trans_le ho.1.1)) _ hf
    simp only [quad,mul_ite,ite_mul,mul_zero,zero_mul,cut le,icb t _ hf,mv,sum_mul,mul_sum]
    --> ⊢ ∑ x ∈ range kk, ∑ i ∈ range nL, z x * xC x i * z i = ∑ x ∈ range 3, ∑ x_1 ∈ range nN, ∑ i ∈ range kk, al x * (z i * aA x i x_1 * ∫ (x : Space), ph x_1 x * f x)
    rw [sum_comm_cycle]; refine sc fun k _ => ?_
    --> k : ℕ;  x✝ : k < kk
    --> ⊢ ∑ i ∈ range nL, z k * xC k i * z i = ∑ x ∈ range 3, ∑ y ∈ range nN, al x * (z k * aA x k y * ∫ (x : Space), ph y x * f x)
    rw [sum_congr rfl fun p hp => by rw [o p hp,mul_sum],sum_comm,sum_comm (s:=range 3)]
    --> ⊢ ∑ y ∈ range nN, ∑ x ∈ range nL, z k * xC k x * (oX x y * ∫ (x : Space), ph y x * f x) = ∑ y ∈ range nN, ∑ x ∈ range 3, …
    refine sc fun a _ => ?_
    --> a : ℕ;  x✝ : a < nN
    --> ⊢ ∑ x ∈ range nL, z k * xC k x * (oX x a * ∫ (x : Space), ph a x * f x) = ∑ x ∈ range 3, al x * (z k * aA x k a * ∫ (x : Space), ph a x * f x)
    have := congrArg (·*(z k*∫ x, ph a x*f x)) (e k a).symm
    --> this : (∑ p ∈ range nL, xC k p * oX p a) * (z k * ∫ (x : Space), ph a x * f x) = (∑ A ∈ range 3, al A * aA A k a) * (z k * ∫ (x : Space), ph a x * f x)
    simp only [sum_mul] at this
    --> this : ∑ i ∈ range nL, xC k i * oX i a * (z k * ∫ (x : Space), ph a x * f x) = ∑ i ∈ range 3, al i * aA i k a * (z k * ∫ (x : Space), ph a x * f x)
    exact (sc fun _ _ => by ring).trans (this.trans (sc fun _ _ => by ring))
  rw [e1,e2] at P
  --> P : 0 ≤ (2 * ∑ A ∈ range 3, al A * ∫ (x : Space), cb nN ph (mv kk z (aA A)) x * f x) - … - quad nL a1 fun p => ∫ (x : Space), orb p x * f x
  simp only [mul_sub,sum_sub_distrib,mul_left_comm (al _) 2,← mul_sum]; /-> ⊢ … ≤ (2 * ∑ i ∈ range 3, al i * …) - ∑ x ∈ range 3, al x * quad kk (eB x) z -/ linarith
end B
end
end

-- Module Tw
def Tw.Facts : Prop :=
  (((Numerics.«n0») ≤ (Numerics.«nn»)) ∧ (∀ «a» : ℕ, «a» < (Numerics.«nn») → (∀ «b» : ℕ, «b» < (Numerics.«nn») → (((Numerics.«px» «a» «b») < Numerics.«nP») ∧ (((((Numerics.«pa» (Numerics.«px» «a» «b»)) = «a») ∧ ((Numerics.«pb» (Numerics.«px» «a» «b»)) = «b»)) ∨ … (the rest restates the numerics in Lean)
section
open QM Numerics Finset
noncomputable section
namespace B
open QM.Gaussian QM.HermiteGaussian
def hs (u k : ℕ) (f : ℕ → ℝ) := ∑ t ∈ range (ll (ua u)+ll (ub u)+1), lE 0 (ua u) (ub u) k t*f t
def ker (p q c x : ℝ) (t s : ℕ) := (-1)^s*√(Real.pi/(p+q))*(√(Real.pi/(p*q/(p+q)+c))*D (t+s) (p*q/(p+q)*c/(p*q/(p+q)+c)) x)
lemma e1_eq (u v k j) : e1 u v k j=hs u k fun t => hs v k fun s => ker (lp (ua u) (ub u)) (lp (ua v) (ub v)) (fe j) (lP (ua u) (ub u) k-lP (ua v) (ub v) k) t s := by
  simp only [e1,eP,eH,hs,mul_sum,sum_mul,ker,D]
  refine sc fun t _ => sc fun s _ => ?_
  --> t : ℕ;  x✝¹ : t < ll (ua u) + ll (ub u) + 1;  s : ℕ;  x✝ : s < ll (ua v) + ll (ub v) + 1  ⊢ (long)
  rw [neg_one_pow_eq_pow_mod_two]
  rcases Nat.mod_two_eq_zero_or_one s with h|h <;> simp only [h,if_true,one_ne_zero,if_false] <;> ring
lemma e1_sy (u v k j) : e1 u v k j=e1 v u k j := by
  simp only [e1_eq,hs,mul_sum]; rw [sum_comm]; refine sc fun t _ => sc fun s _ => ?_
  --> t : ℕ;  x✝¹ : t < ll (ua v) + ll (ub v) + 1;  s : ℕ;  x✝ : s < ll (ua u) + ll (ub u) + 1
  --> ⊢ lE 0 (ua u) (ub u) k s * (lE 0 (ua v) (ub v) k t * ker (Numerics.lp (ua u) (ub u)) (Numerics.lp (ua v) (ub v)) (fe j) (lP (ua u) (ub u) k - lP (ua v) (ub v) k) s t) = lE 0 (ua v) (ub v) k t * (lE 0 (ua u) (ub u) k s * ker (Numerics.lp (ua v) (ub v)) (Numerics.lp (ua u) (ub u)) (fe j) (lP (ua v) (ub v) k - lP (ua u) (ub u) k) t s)
  unfold ker
  rw [← neg_sub,D_neg,add_comm s t,add_comm (lp (ua u) _),mul_comm (lp (ua u) _),pow_add]
  rcases neg_one_pow_eq_or ℝ t with h|h <;> rw [h] <;> ring
lemma eL_eq (P Q k j) : eL P Q k j=e1 (pu P k) (pu Q k) k j := by
  have : e1 (max (pu P k) (pu Q k)) (min (pu P k) (pu Q k)) k j=e1 (pu P k) (pu Q k) k j := by
    rcases le_total (pu P k) (pu Q k) with h|h <;> simp [h,e1_sy (pu P k)]
  rw [← this,eL]; split_ifs
  --> h✝ : j < 8
  --> ⊢ eT (max (pu P k) (pu Q k)) (min (pu P k) (pu Q k)) k j = e1 (max (pu P k) (pu Q k)) (min (pu P k) (pu Q k)) k j
  · rw [eT,if_pos (by omega)]
  --> h✝ : ¬j < 8
  --> ⊢ eT (min (pu P k) (pu Q k)) (max (pu P k) (pu Q k) + 1) k (j - 8) = e1 (max (pu P k) (pu Q k)) (min (pu P k) (pu Q k)) k j
  · rw [eT,if_neg (by omega),e1_sy]; congr 1; /-> ⊢ 8 + (j - 8) = j -/ omega
def II (K : Space → ℝ) (a c b d : ℕ) := ∫ x, ∫ y, ph a x*ph c x*(ph b y*ph d y)*K (x-y)
def EE (a c b d : ℕ) := eD (px a c) (px b d)
lemma eD_sy (P Q) : eD P Q=eD Q P := by simp only [eD,eL_eq,e1_sy (pu P _)]
lemma hg_eq (p l X) : hermiteGauss p l X=∏ k, D (l k) p (X k) := by simp only [hermiteGauss,D,prod_mul_distrib,exp_norm_sq]
def pf (a b : ℕ) (y : Config 2) := ph a (y 0)*ph b (y 1)
def Fm (I a b : ℕ) := if I<nM*nM then oO (I/nM) a*oO (I%nM) b else zA (I-nM*nM) a b
def GG (u v : ℕ → ℕ → ℝ) := ∑ a ∈ range nn, ∑ b ∈ range nn, u a b*∑ c ∈ range nn, ∑ d ∈ range nn, EE a c b d*v c d
lemma GG_eq (u v) : GG u v=∑ x ∈ range nn ×ˢ range nn, ∑ y ∈ range nn ×ˢ range nn, u x.1 x.2*EE x.1 y.1 x.2 y.2*v y.1 y.2 := by simp only [GG,sum_product,mul_sum,mul_assoc]
lemma zA_sy (r a b) : zA r a b=sg r*zA r b a := by
  simp only [zA,zH,mul_sum]; rw [sum_comm]; /-> ⊢ ∑ y ∈ range nL, ∑ x ∈ range nL, oO x a * (yF r x y * oO y b) = ∑ x ∈ range nL, ∑ i ∈ range nL, sg r * (oO x b * (yF r x i * oO i a)) -/ exact sc fun p _ => sc fun q _ => by unfold yF sg; /-> p : ℕ;  x✝¹ : p < nL;  q : ℕ;  x✝ : q < nL  ⊢ oO q a * ((yB r q p + (if ys r = 0 then 1 else -1) * yB r p q) * oO p b) = (if ys r = 0 then 1 else -1) * (oO p b * ((yB r p q + (if ys r = 0 then 1 else -1) * yB r q p) * oO q a)) -/ split_ifs <;> ring
lemma prl (a) : pr a<2 := by unfold pr; /-> ⊢ (if a < n0 then 0 else 1) < 2 -/ split_ifs <;> simp
variable (h : Pt.Facts) (hb : Ba.Facts) (ho : On.Facts) (ht : Tw.Facts) {a b c d : ℕ}
include ht
lemma ps (z) {f g : ℕ → ℝ} (e : ∀ k<ln z, ix z k<nn → pr (ix z k)=z%2 → g k=f (ix z k)) (o : ∀ a<nn, pr a≠z%2 → f a=0) : ∑ k ∈ range (ln z), g k=∑ a ∈ range nn, f a := by
  have l := ht.1.1
  --> l : n0 ≤ nn
  rw [sc fun k hk => e k hk (by unfold ln at hk; unfold ix; split_ifs at * <;> omega) (by unfold ln at hk; unfold pr ix; /-> k : ℕ;  hk : k < if z % 2 = 0 then n0 else nn - n0  ⊢ (if (if z % 2 = 0 then k else n0 + k) < n0 then 0 else 1) = z % 2 -/ split_ifs at * <;> omega)]
  --> ⊢ ∑ i ∈ range (ln z), f (ix z i) = ∑ a ∈ range nn, f a
  conv_rhs => rw [← Nat.add_sub_cancel' l,sum_range_add]
  --> ⊢ ∑ i ∈ range (ln z), f (ix z i) = ∑ x ∈ range n0, f x + ∑ x ∈ range (nn - n0), f (n0 + x)
  by_cases c : z%2=0 <;> simp only [ln,ix,c,if_true,if_false,left_eq_add,right_eq_add] <;> exact sz fun a ha => o _ (by omega) (by unfold pr; split_ifs <;> omega)
lemma pqx (ha : a<nn) (hc : c<nn) : pq (px a c)=(pr a+pr c)%2 := (ht.1.2 a ha c hc).2.2
omit ht in
lemma gL_eq {P Q} (e : pq P=pq Q) : gL P Q=eD P Q := by
  have : eD (max P Q) (min P Q)=eD P Q := by rcases le_total P Q with h|h <;> simp [h,eD_sy P]
  rw [← this,gL]; split_ifs
  --> h✝ : P < nE  ⊢ gT (max P Q) (min P Q) = eD (max P Q) (min P Q)
  · rw [gT,if_pos (by omega)]
  --> h✝ : ¬P < nE  ⊢ gT (min P Q - nE) (max P Q - nE + 1) = eD (max P Q) (min P Q)
  · unfold pq at e; rw [gT,if_neg (by omega),eD_sy]; /-> e : (if P < nE then 0 else 1) = if Q < nE then 0 else 1  ⊢ eD (nE + (max P Q - nE + 1) - 1) (nE + (min P Q - nE)) = eD (max P Q) (min P Q) -/ split_ifs at e <;> congr 1 <;> omega
lemma EE0 (ha : a<nn) (hc : c<nn) (hb : b<nn) (hd : d<nn) (e : pq (px a c)≠pq (px b d)) : EE a c b d=0 := by
  have k (P Q) (p : P<nE) (q : ¬Q<nE) (l : Q<nP) : eD P Q=0 := sz fun j hj => by
    --> P Q : ℕ;  p : P < nE;  q : ¬Q < nE;  l : Q < nP;  j : ℕ;  hj : j < 16
    --> ⊢ fc j * (eL P Q 0 j * eL P Q 1 j * eL P Q 2 j) = 0
    have := ht.2.2.1 P p (Q-nE) (by omega) j hj
    --> this : eL P (nE + (Q - nE)) 2 j = 0
    rw [show nE+(Q-nE)=Q by omega] at this; /-> this : eL P Q 2 j = 0 -/ simp [this]
  have := (ht.1.2 a ha c hc).1; have := (ht.1.2 b hb d hd).1
  --> this✝ : px a c < nP;  this : px b d < nP
  unfold pq at e; unfold EE; /-> e : (if px a c < nE then 0 else 1) ≠ if px b d < nE then 0 else 1  ⊢ eD (px a c) (px b d) = 0 -/ split_ifs at e <;> first | omega | (apply k <;> assumption) | (rw [eD_sy]; apply k <;> assumption)
lemma row (ha : a<nn) (hc : c<nn) (hb : b<nn) (z) (v : ℕ → ℝ) (o : ∀ d<nn, pr d=z%2 ∨ v d=0) : ∑ d ∈ range nn, EE a c b d*v d=if pr b=(pq (px a c)+z)%2 then ∑ d ∈ range (ln z), gL (px a c) (px b (ix z d))*v (ix z d) else 0 := by
  have := pqx ht ha hc; have := prl b
  --> this✝ : pq (px a c) = (pr a + pr c) % 2;  this : pr b < 2
  split_ifs with e
  --> e : pr b = (pq (px a c) + z) % 2
  --> ⊢ ∑ d ∈ range nn, EE a c b d * v d = ∑ d ∈ range (ln z), gL (px a c) (px b (ix z d)) * v (ix z d)
  · exact (ps ht z (f:=fun d => EE a c b d*v d) (fun k _ l p => by have := pqx ht hb l; rw [gL_eq (by omega)]; rfl) fun d hd n => by simp [(o d hd).resolve_left n]).symm
  --> e : ¬pr b = (pq (px a c) + z) % 2  ⊢ ∑ d ∈ range nn, EE a c b d * v d = 0
  · refine sz fun d hd => ?_
    --> d : ℕ;  hd : d < nn
    have := pqx ht hb hd
    --> this : pq (px b d) = (pr b + pr d) % 2
    rcases o d hd with p|p
    --> p : pr d = z % 2
    · rw [EE0 ht ha hc hb hd (by omega),zero_mul]
    --> p : v d = 0
    · simp [p]
lemma g2_eq (ha : a<nn) (hc : c<nn) {q s} (hq : q<nM) (hs : s<nM) : g2T (px a c) q s=∑ b ∈ range nn, oO q b*∑ d ∈ range nn, EE a c b d*oO s d := by
  have o := ht.2.2.2.1.1
  --> o : ∀ q < nM, ∀ a < nn, pr a = po q % 2 ∨ oO q a = 0
  have r (b) (hb : b<nn) := row ht ha hc hb _ _ (o s hs)
  --> r : ∀ b < nn, ∑ d ∈ range nn, EE a c b d * oO s d = if pr b = (pq (px a c) + po s) % 2 then ∑ d ∈ range (ln (po s)), gL (px a c) (px b (ix (po s) d)) * oO s (ix (po s) d) else 0
  rw [g2T]; split_ifs with e
  --> e : (pq (px a c) + po s) % 2 = po q % 2
  --> ⊢ ∑ k ∈ range (ln (pq (px a c) + po s)), oO q (ix (pq (px a c) + po s) k) * g1T (px a c) k s = …
  · exact ps ht _ (fun k hk l p => by rw [r _ l,if_pos p,g1T,if_pos hk]) fun b hb n => by rw [r b hb,if_neg n,mul_zero]
  --> e : ¬(pq (px a c) + po s) % 2 = po q % 2
  --> ⊢ 0 = ∑ b ∈ range nn, oO q b * ∑ d ∈ range nn, EE a c b d * oO s d
  · refine (sz fun b hb => ?_).symm
    --> b : ℕ;  hb : b < nn  ⊢ oO q b * ∑ d ∈ range nn, EE a c b d * oO s d = 0
    rcases o q hq b hb with p|p
    --> p : pr b = po q % 2
    · rw [r b hb,if_neg (by omega),mul_zero]
    --> p : oO q b = 0
    · simp [p]
lemma gZ_eq (ha : a<nn) (hb : b<nn) {r} (hr : r<nY) : gZ r a b=∑ c ∈ range nn, ∑ d ∈ range nn, EE a c b d*zA r c d := by
  have k (a b) (ha : a<nn) (hb : b<nn) (l : ¬a<b) : gY a b r=∑ c ∈ range nn, ∑ d ∈ range nn, EE a c b d*zA r c d := by
    rw [gY,if_neg l,sc fun c hc => row ht ha hc hb _ _ (ht.2.2.2.1.2 r hr c hc)]
    --> ⊢ (if pr b = (py r + pr a) % 2 then ∑ c ∈ range nn, ∑ d ∈ range (ln (py r + pr c)), gL (px a c) (px b (ix (py r + pr c) d)) * zA r c (ix (py r + pr c) d) else 0) = ∑ i ∈ range nn, if pr b = (pq (px a i) + (py r + pr i)) % 2 then ∑ d ∈ range (ln (py r + pr i)), gL (px a i) (px b (ix (py r + pr i) d)) * zA r i (ix (py r + pr i) d) else 0
    split_ifs with e
    --> e : pr b = (py r + pr a) % 2
    --> ⊢ ∑ c ∈ range nn, ∑ d ∈ range (ln (py r + pr c)), gL (px a c) (px b (ix (py r + pr c) d)) * zA r c (ix (py r + pr c) d) = ∑ i ∈ range nn, if pr b = (pq (px a i) + (py r + pr i)) % 2 then ∑ d ∈ range (ln (py r + pr i)), gL (px a i) (px b (ix (py r + pr i) d)) * zA r i (ix (py r + pr i) d) else 0
    · exact sc fun c hc => by have := pqx ht ha hc; /-> c : ℕ;  hc : c < nn;  this : pq (px a c) = (pr a + pr c) % 2  ⊢ … = if pr b = (pq (px a c) + (py r + pr c)) % 2 then ∑ d ∈ range (ln (py r + pr c)), gL (px a c) (px b (ix (py r + pr c) d)) * zA r c (ix (py r + pr c) d) else 0 -/ rw [if_pos (by omega)]
    --> e : ¬pr b = (py r + pr a) % 2
    --> ⊢ 0 = ∑ i ∈ range nn, if pr b = (pq (px a i) + (py r + pr i)) % 2 then ∑ d ∈ range (ln (py r + pr i)), gL (px a i) (px b (ix (py r + pr i) d)) * zA r i (ix (py r + pr i) d) else 0
    · exact (sz fun c hc => by have := pqx ht ha hc; rw [if_neg (by omega)]).symm
  rw [gZ]; split_ifs with l
  --> l : a < b  ⊢ sg r * gY b a r = ∑ c ∈ range nn, ∑ d ∈ range nn, EE a c b d * zA r c d
  · rw [k b a hb ha (by omega),sum_comm]; simp only [mul_sum]
    --> ⊢ ∑ x ∈ range nn, ∑ i ∈ range nn, sg r * (EE b i a x * zA r i x) = …
    exact sc fun c _ => sc fun d _ => by rw [zA_sy r c d,EE,EE,eD_sy]; /-> c : ℕ;  x✝¹ : c < nn;  d : ℕ;  x✝ : d < nn  ⊢ sg r * (eD (px a c) (px b d) * zA r d c) = eD (px a c) (px b d) * (sg r * zA r d c) -/ ring
  --> l : ¬a < b  ⊢ gY a b r = ∑ c ∈ range nn, ∑ d ∈ range nn, EE a c b d * zA r c d
  · exact k a b ha hb l
include h hb ho
lemma Ij {P Q j} (hP : P<nP) (hQ : Q<nP) (hj : j<16) : II (fun x => Real.exp (-fe j*‖x‖^2)) (pa P) (pb P) (pa Q) (pb Q)=∏ k : Fin 3, eL P Q k j := by
  let p P := lp (fl (pa P) 0) (fl (pb P) 0)
  let C P : Space := .toLp 2 fun k => lP (ua (pu P k)) (ub (pu P k)) k
  have k (P) (hP : P<nP) : 0<p P ∧ (∀ k : Fin 3, lp (ua (pu P k)) (ub (pu P k))=p P) ∧ ∀ x, ph (pa P) x*ph (pb P) x=∑ t ∈ Fintype.piFinset fun k : Fin 3 => range (ll (ua (pu P k))+ll (ub (pu P k))+1), (∏ k : Fin 3, lE 0 (ua (pu P k)) (ub (pu P k)) k (t k))*hermiteGauss (p P) t (C P-x) := by
    obtain ⟨a,b,c⟩ := ht.2.1 P hP
    --> a : pa P < nn;  b : pb P < nn;  c : ∀ k < 3, ua (pu P k) = fl (pa P) k ∧ ub (pu P k) = fl (pb P) k
    replace a := a.trans_le ho.1.1; replace b := b.trans_le ho.1.1
    --> a : pa P < nN;  b : pb P < nN
    have p0 : 0<p P := add_pos (lpos hb a 0) (lpos hb b 0)
    have e (k : Fin 3) : lp (ua (pu P k)) (ub (pu P k))=p P := by simp only [p,Numerics.lp,c k k.2,(hb.1 _ a k k.2).2.1,(hb.1 _ b k k.2).2.1]
    refine ⟨p0,e,fun x => ?_⟩
    --> x : Space
    rw [ph_eq hb a,ph_eq hb b,← prod_mul_distrib,prod_congr rfl fun (k : Fin 3) _ => by rw [← (c k k.2).1,← (c k k.2).2,li_mul _ _ _ _ (by rwa [e])],prod_univ_sum]
    --> ⊢ ∑ x_1 ∈ Fintype.piFinset fun k => range (… + 2 * 0 + 1), ∏ i, lE 0 (ua (pu P ↑i)) (ub (pu P ↑i)) (↑i) (x_1 i) * D (x_1 i) (Numerics.lp (ua (pu P ↑i)) (ub (pu P ↑i))) (lP (ua (pu P ↑i)) (ub (pu P ↑i)) ↑i - x.ofLp i) = ∑ t ∈ Fintype.piFinset fun k => range (ll (ua (pu P ↑k)) + ll (ub (pu P ↑k)) + 1), …
    simp only [e,hg_eq,prod_mul_distrib,mul_zero,add_zero,PiLp.sub_apply,C]
  obtain ⟨p0,p1,p2⟩ := k P hP; obtain ⟨q0,q1,q2⟩ := k Q hQ
  --> p0 : 0 < p P;  p1 : ∀ (k : Fin 3), Numerics.lp (ua (pu P ↑k)) (ub (pu P ↑k)) = p P
  --> p2 : ∀ (x : Space), ph (pa P) x * ph (pb P) x = ∑ t ∈ Fintype.piFinset fun k => range (ll (ua (pu P ↑k)) + ll (ub (pu P ↑k)) + 1), (∏ k, lE 0 (ua (pu P ↑k)) (ub (pu P ↑k)) (↑k) (t k)) * hermiteGauss (p P) t (C P - x)
  --> q0 : 0 < p Q;  q1 : ∀ (k : Fin 3), Numerics.lp (ua (pu Q ↑k)) (ub (pu Q ↑k)) = p Q
  --> q2 : ∀ (x : Space), ph (pa Q) x * ph (pb Q) x = ∑ t ∈ Fintype.piFinset fun k => range (ll (ua (pu Q ↑k)) + ll (ub (pu Q ↑k)) + 1), (∏ k, lE 0 (ua (pu Q ↑k)) (ub (pu Q ↑k)) (↑k) (t k)) * hermiteGauss (p Q) t (C Q - x)
  have f0 := h.1.2.2.1 j hj
  --> f0 : 0 ≤ fe j
  have w : Weight fun x : Space => Real.exp (-fe j*‖x‖^2) := by fun_prop (disch := assumption)
  simp only [II,p2,q2]
  rw [interaction_sum_sum w _ _ _ _ (fun _ _ => by fun_prop (disch := assumption)) (fun _ _ => by fun_prop (disch := assumption))]
  simp only [hermiteGauss_interaction p0 q0 w,hermiteGauss_gaussian (show 0<p P*p Q/(p P+p Q) by positivity) f0]
  simp only [eL_eq,e1_eq,hs,p1,q1,prod_univ_sum,prod_mul_distrib,ker,hg_eq,prod_const,card_fin,prod_pow_eq_pow_sum,Fin.sum_univ_three,PiLp.sub_apply,Pi.add_apply,C]
omit h ht in
lemma tpf (ha : a<nn) (hc : b<nn) : Trial (pf a b) := by
  have := tph hb (ha.trans_le ho.1.1); have := tph hb (hc.trans_le ho.1.1); unfold pf; /-> this✝ : Trial (ph a);  this : Trial (ph b)  ⊢ Trial fun y => ph a (y 0) * ph b (y 1) -/ fun_prop
omit hb ho ht in
lemma tFF : Tempered fun y : Config 2 => FF ‖y 0-y 1‖ := by
  unfold FF
  --> ⊢ Tempered fun y => ∑ j ∈ range 16, fc j * Real.exp (-fe j * ‖y 0 - y 1‖ ^ 2)
  refine Tempered.sum _ fun j hj => ?_
  --> j : ℕ;  hj : j ∈ range 16  ⊢ Tempered fun y => fc j * Real.exp (-fe j * ‖y 0 - y 1‖ ^ 2)
  have := h.1.2.2.1 j (mem_range.1 hj); /-> this : 0 ≤ fe j -/ fun_prop (disch := assumption)
lemma iEE (ha : a<nn) (hb' : b<nn) (hc : c<nn) (hd : d<nn) : ∫ y, FF ‖y 0-y 1‖*pf a b y*pf c d y=EE a c b d := by
  have := tpf hb ho ha hb'; have := tpf hb ho hc hd
  --> this✝ : Trial (pf a b);  this : Trial (pf c d)
  have I (j) (hj : j<16) : Integrable fun y : Config 2 => Real.exp (-fe j*‖y 0-y 1‖^2)*(pf a b y*pf c d y) := by
    have := h.1.2.2.1 j hj; fun_prop (disch := assumption)
  simp only [FF,sum_mul,mul_assoc]
  --> ⊢ ∫ (y : Config 2), ∑ x ∈ range 16, fc x * (Real.exp (-fe x * ‖y 0 - y 1‖ ^ 2) * (pf a b y * pf c d y)) = EE a c b d
  rw [integral_finsetSum _ fun j hj => (I j (mem_range.1 hj)).const_mul _]
  --> ⊢ ∑ i ∈ range 16, ∫ (a_1 : Config 2), fc i * (Real.exp (-fe i * ‖a_1 0 - a_1 1‖ ^ 2) * (pf a b a_1 * pf c d a_1)) = EE a c b d
  unfold EE eD
  --> ⊢ … = ∑ j ∈ range 16, fc j * (eL (px a c) (px b d) 0 j * eL (px a c) (px b d) 1 j * eL (px a c) (px b d) 2 j)
  refine sc fun j hj => ?_
  --> j : ℕ;  hj : j < 16
  --> ⊢ ∫ (a_1 : Config 2), fc j * (Real.exp (-fe j * ‖a_1 0 - a_1 1‖ ^ 2) * (pf a b a_1 * pf c d a_1)) = …
  rw [integral_const_mul,(integral_two_particles (I j hj)).1]; congr 1
  --> ⊢ ∫ (y : Space) (z : Space), Real.exp (-fe j * ‖![y, z] 0 - ![y, z] 1‖ ^ 2) * (pf a b ![y, z] * pf c d ![y, z]) = … * eL (px a c) (px b d) 2 j
  obtain ⟨p,p',-⟩ := ht.1.2 a ha c hc; obtain ⟨q,q',-⟩ := ht.1.2 b hb' d hd
  --> p : px a c < nP;  p' : pa (px a c) = a ∧ pb (px a c) = c ∨ pa (px a c) = c ∧ pb (px a c) = a
  --> q : px b d < nP;  q' : pa (px b d) = b ∧ pb (px b d) = d ∨ pa (px b d) = d ∧ pb (px b d) = b
  refine Eq.trans ?_ ((Ij h hb ho ht p q hj).trans (Fin.prod_univ_three _))
  --> ⊢ … = II (fun x => Real.exp (-fe j * ‖x‖ ^ 2)) (pa (px a c)) (pb (px a c)) (pa (px b d)) (pb (px b d))
  unfold II; congr 1 with x; congr 1 with y
  --> x y : Space
  --> ⊢ Real.exp (-fe j * ‖![x, y] 0 - ![x, y] 1‖ ^ 2) * (pf a b ![x, y] * pf c d ![x, y]) = ph (pa (px a c)) x * ph (pb (px a c)) x * (ph (pa (px b d)) y * ph (pb (px b d)) y) * … (x - y)
  rcases p' with p|p <;> rcases q' with q|q <;> simp only [p,q,pf,Matrix.cons_val_zero,Matrix.cons_val_one] <;> ring
def pF (u : ℕ → ℕ → ℝ) (y : Config 2) := ∑ x ∈ range nn ×ˢ range nn, u x.1 x.2*pf x.1 x.2 y
lemma iGG (u v) : ∫ y, FF ‖y 0-y 1‖*pF u y*pF v y=GG u v := by
  have := tFF h
  --> this : Tempered fun y => FF ‖y 0 - y 1‖
  simp only [pF,mul_sum _ _ (FF _),mul_left_comm (FF _)]
  --> ⊢ ∫ (y : Config 2), (∑ x ∈ range nn ×ˢ range nn, u x.1 x.2 * (FF ‖y 0 - y 1‖ * pf x.1 x.2 y)) * ∑ x ∈ range nn ×ˢ range nn, v x.1 x.2 * pf x.1 x.2 y = GG u v
  rw [integral_sum_mul_sum (u:=fun (x : ℕ×ℕ) (y : Config 2) => FF ‖y 0-y 1‖*pf x.1 x.2 y),GG_eq]
  --> ⊢ ∑ i ∈ range nn ×ˢ range nn, ∑ j ∈ range nn ×ˢ range nn, (u i.1 i.2 * ∫ (x : Config 2), FF ‖x 0 - x 1‖ * pf i.1 i.2 x * pf j.1 j.2 x ∂volume) * v j.1 j.2 = ∑ x ∈ range nn ×ˢ range nn, ∑ y ∈ range nn ×ˢ range nn, u x.1 x.2 * EE x.1 y.1 x.2 y.2 * v y.1 y.2
  · refine sum_congr rfl fun x hx => sum_congr rfl fun y hy => ?_
    --> x : ℕ × ℕ;  hx : x ∈ range nn ×ˢ range nn;  y : ℕ × ℕ;  hy : y ∈ range nn ×ˢ range nn
    --> ⊢ (u x.1 x.2 * ∫ (x_1 : Config 2), FF ‖x_1 0 - x_1 1‖ * pf x.1 x.2 x_1 * pf y.1 y.2 x_1 ∂volume) * v y.1 y.2 = …
    simp only [mem_product,mem_range] at hx hy; /-> hx : x.1 < nn ∧ x.2 < nn;  hy : y.1 < nn ∧ y.2 < nn -/ rw [iEE h hb ho ht hx.1 hx.2 hy.1 hy.2]
  --> ⊢ ∀ i ∈ range nn ×ˢ range nn, ∀ j ∈ range nn ×ˢ range nn, Integrable (fun x => FF ‖x 0 - x 1‖ * pf i.1 i.2 x * pf j.1 j.2 x) volume
  intro x hx y hy
  --> x : ℕ × ℕ;  hx : x ∈ range nn ×ˢ range nn;  y : ℕ × ℕ;  hy : y ∈ range nn ×ˢ range nn
  --> ⊢ Integrable (fun x_1 => FF ‖x_1 0 - x_1 1‖ * pf x.1 x.2 x_1 * pf y.1 y.2 x_1) volume
  simp only [mem_product,mem_range] at hx hy
  --> hx : x.1 < nn ∧ x.2 < nn;  hy : y.1 < nn ∧ y.2 < nn
  exact ((tpf hb ho hy.1 hy.2).tempered_mul (this.mul (tpf hb ho hx.1 hx.2).tempered)).integrable
lemma gG_eq {I J} (hI : I<nK) (hJ : J<nK) : gG I J=GG (Fm I) (Fm J) := by
  have x (I J) (hJ : J<nK) (n : ¬J<nM*nM) : gX I (J-nM*nM)=GG (Fm I) (Fm J) := by
    trans ∑ a ∈ range nn, ∑ b ∈ range nn, Fm I a b*gZ (J-nM*nM) a b
    --> ⊢ gX I (J - nM * nM) = ∑ a ∈ range nn, ∑ b ∈ range nn, Fm I a b * gZ (J - nM * nM) a b
    · unfold gX Fm; /-> ⊢ (if I < nM * nM then ∑ a ∈ range nn, oO (I / nM) a * gH (J - nM * nM) a (I % nM) else ∑ a ∈ range nn, ∑ b ∈ range nn, zA (I - nM * nM) a b * gZ (J - nM * nM) a b) = ∑ a ∈ range nn, ∑ b ∈ range nn, (if I < nM * nM then oO (I / nM) a * oO (I % nM) b else zA (I - nM * nM) a b) * gZ (J - nM * nM) a b -/ split_ifs <;> simp only [gH,mul_sum,mul_assoc]
    --> ⊢ ∑ a ∈ range nn, ∑ b ∈ range nn, Fm I a b * gZ (J - nM * nM) a b = GG (Fm I) (Fm J)
    exact sc fun a ha => sc fun b hb => by rw [gZ_eq ht ha hb (by unfold nK at hJ; omega)]; /-> a : ℕ;  ha : a < nn;  b : ℕ;  hb : b < nn  ⊢ Fm I a b * ∑ c ∈ range nn, ∑ d ∈ range nn, EE a c b d * zA (J - nM * nM) c d = Fm I a b * ∑ c ∈ range nn, ∑ d ∈ range nn, EE a c b d * Fm J c d -/ simp only [Fm,n,if_false]
  rw [gG]; split_ifs with j i
  --> j : J < nM * nM;  i : I < nM * nM
  --> ⊢ ∑ a ∈ range nn, oO (I / nM) a * g3T (I % nM) (J % nM) a (J / nM) = GG (Fm I) (Fm J)
  · have m : 0<nM := Nat.pos_of_ne_zero fun e => by simp [e] at j
    simp only [GG,Fm,i,j,if_true]; refine sc fun a ha => ?_
    --> a : ℕ;  ha : a < nn
    --> ⊢ … = ∑ x ∈ range nn, oO (I / nM) a * oO (I % nM) x * ∑ x_1 ∈ range nn, ∑ x_2 ∈ range nn, EE a x_1 x x_2 * (oO (J / nM) x_1 * oO (J % nM) x_2)
    rw [g3T,ps ht _ (f:=fun c => g2T (px a c) (I%nM) (J%nM)*oO (J/nM) c) (fun _ _ _ _ => rfl) fun c hc n => by simp [(ht.2.2.2.1.1 _ (Nat.div_lt_of_lt_mul j) c hc).resolve_left n]]
    --> ⊢ oO (I / nM) a * ∑ a_1 ∈ range nn, g2T (px a a_1) (I % nM) (J % nM) * oO (J / nM) a_1 = …
    simp only [mul_sum]; rw [sum_comm]; refine sc fun c hc => ?_
    --> c : ℕ;  hc : c < nn
    --> ⊢ oO (I / nM) a * (g2T (px a c) (I % nM) (J % nM) * oO (J / nM) c) = ∑ x ∈ range nn, ∑ i ∈ range nn, oO (I / nM) a * oO (I % nM) x * (EE a c x i * (oO (J / nM) c * oO (J % nM) i))
    simp only [g2_eq ht ha hc (Nat.mod_lt I m) (Nat.mod_lt J m),mul_sum,sum_mul]
    --> ⊢ ∑ x ∈ range nn, ∑ i ∈ range nn, oO (I / nM) a * (oO (I % nM) x * (EE a c x i * oO (J % nM) i) * oO (J / nM) c) = …
    exact sc fun _ _ => sc fun _ _ => by ring
  --> j : J < nM * nM;  i : ¬I < nM * nM  ⊢ gX J (I - nM * nM) = GG (Fm I) (Fm J)
  · rw [x J I hI i]; simp only [← iGG h hb ho ht]; congr 1 with y; /-> y : Config 2  ⊢ FF ‖y 0 - y 1‖ * pF (Fm J) y * pF (Fm I) y = FF ‖y 0 - y 1‖ * pF (Fm I) y * pF (Fm J) y -/ ring
  --> j : ¬J < nM * nM  ⊢ gX I (J - nM * nM) = GG (Fm I) (Fm J)
  · exact x I J hJ j
end B
end
end

-- Module Lo
def Lo.Facts : Prop :=
  (∀ «I» : ℕ, «I» < Numerics.«nK» → (∀ «J» : ℕ, «J» < Numerics.«nK» → (((Numerics.«pp» «I») = (Numerics.«pp» «J»)) ∨ (((Numerics.«gG» «I» «J») = (0 : ℝ)) ∧ ((Numerics.«wF» «I» «J») = (0 : ℝ)))))) ∧
  (Numerics.psd Numerics.«nK» fun «I» «J» : ℕ => (((Numerics.«gG» «I» «J») - (Numerics.«gW» «I» «J»)) - (if («I» = «J») then (0.0000000001 : ℝ) else (0 : ℝ)))) ∧
  ((∀ «j» : ℕ, «j» < (80 : ℕ) → ((0 : ℝ) ≤ (Numerics.«kc» («j» + (1 : ℕ))))) ∧ (((∑ «A» ∈ Finset.range (3 : ℕ), (Numerics.«al» «A»)) + ((56 : ℝ) * (Numerics.«dl»))) ≤ (1 : ℝ))) ∧
  True
section
open QM Numerics Finset
noncomputable section
namespace B
def ww (y : Config 2) := 1/‖y 0-y 1‖-GS kc ‖y 0-y 1‖
def v0 (x : Space) := ∑ A ∈ range 3, (qq A*pot kc A x-nZ A*(1/‖x-nuc 0.83 A‖))
def Fo (I : ℕ) (x : ℕ×ℕ) : ℝ := if I<nM*nM then (if x=(I/nM,I%nM) then 1 else 0) else yF (I-nM*nM) x.1 x.2
variable (h : Pt.Facts) (hb : Ba.Facts) (ho : On.Facts) (ht : Tw.Facts) (hz : So.Facts) (hl : Lo.Facts)
include hl in
lemma solve (sy : ∀ I<nK, ∀ J<nK, gG I J=gG J I) (x : ℕ → ℝ) : ∃ c, quad nK wF x ≤ 2*∑ I ∈ range nK, c I*x I-quad nK gG c := by
  have a (I J) (hI : I<nK) (hJ : J<nK) : wG J I=∑ k ∈ range nK, wF I k*gG J k := by
    rw [wG]; split_ifs with e; /-> e : pp I = pp J  ⊢ ∑ k ∈ range nK, wF I k * gG J k = ∑ k ∈ range nK, wF I k * gG J k -/ rfl
    --> e : ¬pp I = pp J  ⊢ 0 = ∑ k ∈ range nK, wF I k * gG J k
    refine (sz fun k hk => ?_).symm
    --> k : ℕ;  hk : k < nK  ⊢ wF I k * gG J k = 0
    rcases hl.1 I hI k hk with p|p <;> rcases hl.1 J hJ k hk with q|q <;> first | omega | simp [p,q]
  have b (I J) (hI : I<nK) : gW I J=∑ k ∈ range nK, gG I k*wG J k := by
    rw [gW]; split_ifs with e; /-> e : pp I = pp J  ⊢ ∑ k ∈ range nK, gG I k * wG J k = ∑ k ∈ range nK, gG I k * wG J k -/ rfl
    --> e : ¬pp I = pp J  ⊢ 0 = ∑ k ∈ range nK, gG I k * wG J k
    refine (sz fun k hk => ?_).symm
    --> k : ℕ;  hk : k < nK  ⊢ gG I k * wG J k = 0
    rcases hl.1 I hI k hk with p|p
    --> p : pp I = pp k
    · simp [wG,← p,e]
    --> p : gG I k = 0 ∧ wF I k = 0
    · simp [p]
  have k (c) : quad nK wF (mv nK c gG)+0.0000000001*∑ I ∈ range nK, c I^2 ≤ quad nK gG c := by
    have p := quad_nonneg hl.2.1 c
    --> p : 0 ≤ quad nK (fun I J => gG I J - gW I J - if I = J then 1e-10 else 0) c
    simp only [quad_sub,quad_diagonal,← mul_sum] at p
    --> p : 0 ≤ quad nK gG c - quad nK gW c - 1e-10 * ∑ i ∈ range nK, c i ^ 2
    have : quad nK wF (mv nK c gG)=quad nK gW c := (quad_conj _ _ _).trans (sc fun I hI => sc fun J hJ => by
      --> I : ℕ;  hI : I < nK;  J : ℕ;  hJ : J < nK
      --> ⊢ (c I * ∑ i ∈ range nK, ∑ j ∈ range nK, gG I i * wF i j * gG J j) * c J = c I * gW I J * c J
      rw [b I J hI]; congr 2; /-> ⊢ ∑ i ∈ range nK, ∑ j ∈ range nK, gG I i * wF i j * gG J j = ∑ k ∈ range nK, gG I k * wG J k -/ exact sc fun k hk => by simp only [a k J hk hJ,mul_sum,mul_assoc])
    linarith
  let M : Matrix (Fin nK) (Fin nK) ℝ := .of fun i j => gG i j
  let E (c : Fin nK → ℝ) (i : ℕ) := if h : i<nK then c ⟨i,h⟩ else 0
  have e (c i) (hi : i<nK) : mv nK (E c) gG i=M.vecMulLinear c ⟨i,hi⟩ := by simp [mv,Finset.sum_range,E,M,Matrix.vecMul,dotProduct]
  have inj : Function.Injective M.vecMulLinear := (injective_iff_map_eq_zero _).2 fun c hc => by
    --> c : Fin nK → ℝ;  hc : M.vecMulLinear c = 0  ⊢ c = 0
    have z (i) (hi : i<nK) : mv nK (E c) gG i=0 := by rw [e c i hi,hc]; /-> ⊢ 0 ⟨i, hi⟩ = 0 -/ rfl
    have p := k (E c)
    --> p : quad nK wF (mv nK (E c) gG) + 1e-10 * ∑ I ∈ range nK, E c I ^ 2 ≤ quad nK gG (E c)
    rw [show quad nK wF (mv nK (E c) gG)=0 from sz fun i hi => by simp [z i hi],quad,sum_comm,sz (f:=fun j => ∑ i ∈ range nK, E c i*gG i j*E c j) fun j hj => by rw [← sum_mul]; exact mul_eq_zero_of_left (z j hj) _] at p
    --> p : 0 + 1e-10 * ∑ I ∈ range nK, E c I ^ 2 ≤ 0
    ext i
    --> i : Fin nK  ⊢ c i = 0 i
    have q := single_le_sum (f:=fun I => E c I^2) (fun _ _ => sq_nonneg _) (mem_range.2 i.2)
    --> q : E c ↑i ^ 2 ≤ ∑ x ∈ range nK, E c x ^ 2
    have : E c i^2≤0 := by linarith
    simpa [E] using this
  obtain ⟨c,hc⟩ := LinearMap.surjective_of_injective inj fun i => x i
  --> c : Fin nK → ℝ;  hc : M.vecMulLinear c = fun i => x ↑i
  have z (i) (hi : i<nK) : mv nK (E c) gG i=x i := by rw [e c i hi,hc]
  have p : quad nK wF (mv nK (E c) gG)=quad nK wF x := sc fun i hi => sc fun j hj => by rw [z i hi,z j hj]
  have q : quad nK gG (E c)=∑ I ∈ range nK, E c I*x I := sum_comm.trans (sc fun j hj => by rw [← sum_mul,← z j hj,mul_comm]; /-> j : ℕ;  hj : j < nK  ⊢ E c j * ∑ i ∈ range nK, E c i * gG i j = E c j * mv nK (E c) gG j -/ rfl)
  exact ⟨E c,by linarith [k (E c),sum_nonneg fun I (_ : I ∈ range nK) => sq_nonneg (E c I)]⟩
include h
lemma tK {N} (i j : Fin N) : Tempered fun y : Config N => GS kc ‖y i-y j‖ := by
  unfold GS
  --> ⊢ Tempered fun y => ∑ j_1 ∈ range 81, kc j_1 * Real.exp (-ex j_1 * ‖y i - y j‖ ^ 2)
  refine Tempered.sum _ fun j hj => ?_
  --> j : ℕ;  hj : j ∈ range 81  ⊢ Tempered fun y => kc j * Real.exp (-ex j * ‖y i - y j✝‖ ^ 2)
  have := h.1.2.1 j (mem_range.1 hj); /-> this : 0 ≤ ex j -/ fun_prop (disch := assumption)
lemma wW {N} (i j : Fin N) : Weight fun y : Config N => ww ![y i,y j] := by
  have k (g : Config N → ℝ) (t : Tempered g) : Weight fun y : Config N => 1/‖y i-y j‖-g y := by fun_prop
  exact k _ (tK h i j)
lemma wv : Weight v0 := by have := tpot h kc; unfold v0; /-> this : ∀ (A : ℕ), Tempered (pot kc A)  ⊢ Weight fun x => ∑ A ∈ range 3, (qq A * pot kc A x - nZ A * (1 / ‖x - nuc 0.83 A‖)) -/ fun_prop
def e0 := ∑ A ∈ range 3, (ro A-al A*et A)
include hl
lemma ons (x : Config 6) : low+c0-6*e0+∑ i, v0 (x i)+∑ i, ∑ j ∈ Iio i, ww ![x i,x j] ≤ (molecule 6 3 (dilated 0.83 nuclei)).potential x := by
  have K : PosKernel fun x y : Space => GS kc ‖x-y‖-kc 0 := by
    simp only [GS,sum_range_succ' _ 80,h.1.1,neg_zero,zero_mul,Real.exp_zero,mul_one,add_sub_cancel_right]
    --> ⊢ PosKernel fun x y => ∑ k ∈ range 80, kc (k + 1) * Real.exp (-ex (k + 1) * ‖x - y‖ ^ 2)
    exact PosKernel.sum fun j hj => (posKernel_gaussian (h.1.2.1 (j+1) (by simp at hj; omega))).const_mul (hl.2.2.1.1 j (mem_range.1 hj))
  have o := K.onsager x (range 3) qq (nuc 0.83)
  --> o : ∑ i, (∑ a ∈ range 3, qq a * (GS kc ‖x i - nuc 0.83 a‖ - kc 0) - (GS kc ‖x i - x i‖ - kc 0) / 2) - (∑ a ∈ range 3, ∑ b ∈ range 3, qq a * (GS kc ‖nuc 0.83 a - nuc 0.83 b‖ - kc 0) * qq b) / 2 ≤ ∑ i, ∑ j < i, (GS kc ‖x i - x j‖ - kc 0)
  have a (A B) : GS kc ‖nuc 0.83 A-nuc 0.83 B‖=kR A B := by simp only [GS,kR,EuclideanSpace.real_norm_sq_eq,PiLp.sub_apply,nce,Finset.sum_range (n:=3)]
  have b : ∑ j ∈ range 81, kc j=GS kc 0 := by simp [GS]
  have c : ∑ i : Fin 6, ∑ j ∈ Iio i, kc 0=15*kc 0 := by simp [Fin.sum_univ_six]; /-> ⊢ kc 0 + 2 * kc 0 + 3 * kc 0 + 4 * kc 0 + 5 * kc 0 = 15 * kc 0 -/ ring
  simp only [a,sub_self,norm_zero,sum_sub_distrib,c] at o
  --> o : ∑ x_1, ∑ a ∈ range 3, qq a * (GS kc ‖x x_1 - nuc 0.83 a‖ - kc 0) - ∑ x, (GS kc 0 - kc 0) / 2 - (∑ x ∈ range 3, ∑ x_1 ∈ range 3, qq x * (kR x x_1 - kc 0) * qq x_1) / 2 ≤ ∑ x_1, ∑ x_2 < x_1, GS kc ‖x x_1 - x x_2‖ - 15 * kc 0
  simp only [low,e0,b,v0,pot,ww,molecule,coulomb,dilR,dilS,Matrix.cons_val_zero,Matrix.cons_val_one,sum_sub_distrib,mul_one_div]
  simp only [sum_range_succ,sum_range_zero,Fin.sum_univ_six] at o ⊢
  linarith
include hb ho
lemma one2 {f} (hf : Test f) : e0*(∫ x, f x^2)+quad nL a1 (fun p => ∫ x, orb p x*f x) ≤ form₁ v0 f f := by
  have t := hf.trial
  --> t : Trial f
  have T : 0≤∫ x, gradSq f x := integral_nonneg fun x => by unfold gradSq; /-> x : Space  ⊢ 0 x ≤ ∑ k, pd (unit k) f x ^ 2 -/ positivity
  have k (A) (hA : A<3) : al A*form₁ (pot (vv A) A) f f+ro A*(∫ x, f x^2) ≤ (al A/2+4*nZ A*dl)*(∫ x, gradSq f x)+∫ x, (qq A*pot kc A x-nZ A*(1/‖x-nuc 0.83 A‖))*f x^2 := by
    have := tpot h (vv A) A; have := tpot h kc A
    --> this✝ : Tempered (pot (vv A) A);  this : Tempered (pot kc A)
    have a := (h.1.2.2.2.1 A hA).1
    --> a : 0 < al A
    have z : 0≤nZ A := by unfold nZ; /-> ⊢ 0 ≤ if A = 0 then 4 else if A = 1 then 1 else 2 -/ split_ifs <;> norm_num
    have : ∫ x, (al A*(pot (vv A) A x*f x^2)+ro A*f x^2-nZ A*dl*(1/‖x-nuc 0.83 A‖^2*f x^2)) ≤ ∫ x, (qq A*pot kc A x-nZ A*(1/‖x-nuc 0.83 A‖))*f x^2 := by
      refine integral_mono_ae (by fun_prop) (by fun_prop) ?_
      --> ⊢ (fun x => …) ≤ᵐ[volume] fun x => …
      filter_upwards [volume.ae_ne (nuc 0.83 A)] with x hx
      --> x : Space;  hx : x ≠ nuc 0.83 A
      --> ⊢ al A * (pot (vv A) A x * f x ^ 2) + ro A * f x ^ 2 - nZ A * dl * (1 / ‖x - nuc 0.83 A‖ ^ 2 * f x ^ 2) ≤ (qq A * pot kc A x - nZ A * (1 / ‖x - nuc 0.83 A‖)) * f x ^ 2
      have p := mul_le_mul_of_nonneg_left (p1 h (norm_pos_iff.2 (sub_ne_zero.2 hx))) (mul_nonneg z (sq_nonneg (f x)))
      --> p : nZ A * f x ^ 2 * (1 / ‖x - nuc 0.83 A‖) ≤ nZ A * f x ^ 2 * (dl / ‖x - nuc 0.83 A‖ ^ 2 + GS vg ‖x - nuc 0.83 A‖)
      rw [← mul_assoc,show al A*pot (vv A) A x= -nZ A*pot vg A x+qq A*pot kc A x-ro A by simp only [pot,gvv h]; /-> ⊢ al A * (-nZ A / al A * GS vg ‖x - nuc 0.83 A‖ + qq A / al A * GS kc ‖x - nuc 0.83 A‖ - ro A / al A) = -nZ A * GS vg ‖x - nuc 0.83 A‖ + qq A * GS kc ‖x - nuc 0.83 A‖ - ro A -/ field_simp]
      --> ⊢ (-nZ A * pot vg A x + qq A * pot kc A x - ro A) * f x ^ 2 + ro A * f x ^ 2 - … ≤ …
      unfold pot; /-> ⊢ (-nZ A * GS vg ‖x - nuc 0.83 A‖ + qq A * GS kc ‖x - nuc 0.83 A‖ - ro A) * f x ^ 2 + ro A * f x ^ 2 - … ≤ (qq A * GS kc ‖x - nuc 0.83 A‖ - nZ A * (1 / ‖x - nuc 0.83 A‖)) * f x ^ 2 -/ linear_combination p
    rw [integral_sub (by fun_prop) (by fun_prop),integral_add (by fun_prop) (by fun_prop)] at this
    --> this : ((∫ (a : Space), al A * (pot (vv A) A a * f a ^ 2)) + ∫ (a : Space), ro A * f a ^ 2) - ∫ (a : Space), nZ A * dl * (1 / ‖a - nuc 0.83 A‖ ^ 2 * f a ^ 2) ≤ …
    simp only [integral_const_mul] at this
    --> this : ((al A * ∫ (a : Space), pot (vv A) A a * f a ^ 2) + ro A * ∫ (a : Space), f a ^ 2) - nZ A * dl * ∫ (a : Space), 1 / ‖a - nuc 0.83 A‖ ^ 2 * f a ^ 2 ≤ …
    rw [form₁_self (by fun_prop) t]
    --> ⊢ al A * ((∫ (x : Space), gradSq f x) / 2 + ∫ (x : Space), pot (vv A) A x * f x ^ 2) + ro A * ∫ (x : Space), f x ^ 2 ≤ …
    linarith [mul_le_mul_of_nonneg_left (hardy hf (nuc 0.83 A)) (mul_nonneg z h.1.2.2.2.2.1.le)]
  have o := onebody h hb ho t
  --> o : (quad nL a1 fun p => ∫ (x : Space), orb p x * f x) ≤ ∑ A ∈ range 3, al A * (form₁ (pot (vv A) A) f f + et A * ∫ (x : Space), f x ^ 2)
  rw [form₁_self (wv h) t]; simp only [v0,sum_mul]
  --> ⊢ … ≤ (∫ (x : Space), gradSq f x) / 2 + ∫ (x : Space), ∑ i ∈ range 3, (qq i * pot kc i x - nZ i * (1 / ‖x - nuc 0.83 i‖)) * f x ^ 2
  rw [integral_finsetSum _ fun A _ => by have := tpot h kc A; /-> A : ℕ;  x✝ : A ∈ range 3;  this : Tempered (pot kc A)  ⊢ Integrable (fun x => (qq A * pot kc A x - nZ A * (1 / ‖x - nuc 0.83 A‖)) * f x ^ 2) volume -/ fun_prop]
  --> ⊢ … ≤ (∫ (x : Space), gradSq f x) / 2 + ∑ i ∈ range 3, ∫ (a : Space), (qq i * pot kc i a - nZ i * (1 / ‖a - nuc 0.83 i‖)) * f a ^ 2
  have s := sum_le_sum fun A hA => k A (mem_range.1 hA)
  --> s : ∑ i ∈ range 3, (al i * form₁ (pot (vv i) i) f f + ro i * ∫ (x : Space), f x ^ 2) ≤ ∑ i ∈ range 3, (((al i / 2 + 4 * nZ i * dl) * ∫ (x : Space), gradSq f x) + ∫ (x : Space), (qq i * pot kc i x - nZ i * (1 / ‖x - nuc 0.83 i‖)) * f x ^ 2)
  simp only [e0,sum_range_succ,sum_range_zero,show nZ 0=4 from rfl,show nZ 1=1 from rfl,show nZ 2=2 from rfl] at o s ⊢
  --> o : … ≤ 0 + al 0 * (form₁ (pot (vv 0) 0) f f + et 0 * ∫ (x : Space), f x ^ 2) + al 1 * (form₁ (pot (vv 1) 1) f f + et 1 * ∫ (x : Space), f x ^ 2) + al 2 * (form₁ (pot (vv 2) 2) f f + et 2 * ∫ (x : Space), f x ^ 2)
  --> ⊢ (((0 + (ro 0 - al 0 * et 0) + (ro 1 - al 1 * et 1) + (ro 2 - al 2 * et 2)) * ∫ (x : Space), f x ^ 2) + …) ≤ (∫ (x : Space), gradSq f x) / 2 + (((0 + ∫ (a : Space), (qq 0 * pot kc 0 a - 4 * (1 / ‖a - nuc 0.83 0‖)) * f a ^ 2) + ∫ (a : Space), (qq 1 * pot kc 1 a - 1 * (1 / ‖a - nuc 0.83 1‖)) * f a ^ 2) + ∫ (a : Space), (qq 2 * pot kc 2 a - 2 * (1 / ‖a - nuc 0.83 2‖)) * f a ^ 2)
  have u := mul_le_mul_of_nonneg_right hl.2.2.1.2 T
  --> u : (∑ A ∈ range 3, al A + 56 * dl) * ∫ (x : Space), gradSq f x ≤ 1 * ∫ (x : Space), gradSq f x
  simp only [sum_range_succ,sum_range_zero] at u; /-> u : (0 + al 0 + al 1 + al 2 + 56 * dl) * ∫ (x : Space), gradSq f x ≤ 1 * ∫ (x : Space), gradSq f x -/ linarith
include ht
lemma baz {u : Config 2 → ℝ} (hu : Test u) : quad nK wF (fun I => ∫ y, pF (Fm I) y*u y) ≤ ∫ y, ww y*u y^2 := by
  have G (I J) (hI : I<nK) (hJ : J<nK) := (gG_eq h hb ho ht hI hJ).trans (iGG h hb ho ht _ _).symm
  --> G : ∀ (I J : ℕ), I < nK → J < nK → gG I J = ∫ (y : Config 2), FF ‖y 0 - y 1‖ * pF (Fm I) y * pF (Fm J) y
  obtain ⟨c,hc⟩ := solve hl (fun I hI J hJ => by rw [G I J hI hJ,G J I hJ hI]; congr 1 with y; ring) fun I => ∫ y, pF (Fm I) y*u y
  --> c : ℕ → ℝ
  --> hc : (quad nK wF fun I => ∫ (y : Config 2), pF (Fm I) y * u y) ≤ (2 * ∑ I ∈ range nK, c I * ∫ (y : Config 2), pF (Fm I) y * u y) - quad nK gG c
  have t (v) : Trial (pF v) := by
    unfold pF; /-> ⊢ Trial fun y => ∑ x ∈ range nn ×ˢ range nn, v x.1 x.2 * pf x.1 x.2 y -/ exact Trial.sum _ fun x hx => by simp only [mem_product,mem_range] at hx; /-> x : ℕ × ℕ;  hx : x.1 < nn ∧ x.2 < nn  ⊢ Trial fun y => v x.1 x.2 * pf x.1 x.2 y -/ exact (tpf hb ho hx.1 hx.2).const_mul _
  let g y := ∑ I ∈ range nK, c I*pF (Fm I) y
  have tg : Trial g := Trial.sum _ fun _ _ => (t _).const_mul _
  have i {f g : Config 2 → ℝ} (a : Trial f) (b : Trial g) : Integrable fun y : Config 2 => FF ‖y 0-y 1‖*f y*g y := (b.tempered_mul ((tFF h).mul a.tempered)).integrable
  have a : ∑ I ∈ range nK, c I*∫ y, pF (Fm I) y*u y=∫ y, g y*u y := by
    simp only [g,sum_mul,mul_assoc,← integral_const_mul]; /-> ⊢ ∑ x ∈ range nK, ∫ (a : Config 2), c x * (pF (Fm x) a * u a) = ∫ (y : Config 2), ∑ x ∈ range nK, c x * (pF (Fm x) y * u y) -/ rw [integral_finsetSum _ fun I _ => by have := t (Fm I); /-> I : ℕ;  x✝ : I ∈ range nK;  this : Trial (pF (Fm I))  ⊢ Integrable (fun y => c I * (pF (Fm I) y * u y)) volume -/ fun_prop]
  have b : quad nK gG c=∫ y : Config 2, FF ‖y 0-y 1‖*g y*g y := by
    simp only [g,mul_sum _ _ (FF _),mul_left_comm (FF _)]
    --> ⊢ quad nK gG c = ∫ (y : Config 2), (∑ x ∈ range nK, c x * (FF ‖y 0 - y 1‖ * pF (Fm x) y)) * ∑ I ∈ range nK, c I * pF (Fm I) y
    rw [integral_sum_mul_sum _ _ _ _ fun _ _ _ _ => i (t _) (t _)]; /-> ⊢ quad nK gG c = ∑ i ∈ range nK, ∑ j ∈ range nK, (c i * ∫ (x : Config 2), FF ‖x 0 - x 1‖ * pF (Fm i) x * pF (Fm j) x) * c j -/ exact sc fun I hI => sc fun J hJ => by rw [G I J hI hJ]
  clear_value g
  have w : Weight ww := wW h (N:=2) 0 1
  rw [a,b,← integral_const_mul,← integral_sub (by fun_prop) (i tg tg)] at hc
  --> hc : … ≤ ∫ (a : Config 2), 2 * (g a * u a) - FF ‖a 0 - a 1‖ * g a * g a
  refine hc.trans (integral_mono_ae (Integrable.sub (by fun_prop) (i tg tg)) (by fun_prop) ?_)
  --> ⊢ (fun a => 2 * (g a * u a) - FF ‖a 0 - a 1‖ * g a * g a) ≤ᵐ[volume] fun y => ww y * u y ^ 2
  filter_upwards [ae_distinct] with y hy
  --> y : Config 2;  hy : ∀ (i j : Fin 2), i ≠ j → y i ≠ y j
  --> ⊢ 2 * (g y * u y) - FF ‖y 0 - y 1‖ * g y * g y ≤ ww y * u y ^ 2
  have r := norm_pos_iff.2 (sub_ne_zero.2 (hy 0 1 (by simp)))
  --> r : 0 < ‖y 0 - y 1‖
  have p := p2 h r; have q : 1≤FF ‖y 0-y 1‖*ww y := p3 h r
  --> p : 0 ≤ FF ‖y 0 - y 1‖
  generalize FF ‖y 0-y 1‖=F at p q ⊢
  --> F : ℝ;  p : 0 ≤ F;  q : 1 ≤ F * ww y  ⊢ 2 * (g y * u y) - F * g y * g y ≤ ww y * u y ^ 2
  have : 0<F := p.lt_of_ne (by rintro rfl; /-> p : 0 ≤ 0;  q : 1 ≤ 0 * ww y  ⊢ False -/ linarith)
  exact le_of_mul_le_mul_left (by nlinarith only [sq_nonneg (F*g y-u y),mul_le_mul_of_nonneg_right q (sq_nonneg (u y))]) this
omit h hl hb ho ht in
include hz in
lemma inL {I} (i : I<nM*nM) : (I/nM,I%nM) ∈ range nL ×ˢ range nL := by
  have m : 0<nM := Nat.pos_of_ne_zero fun e => by simp [e] at i
  simp [(Nat.div_lt_of_lt_mul i).trans_le hz.1.2.2,(Nat.mod_lt I m).trans_le hz.1.2.2]
include hz
lemma baz2 {u : Config 2 → ℝ} (hu : Test u) : ∑ a ∈ range nL ×ˢ range nL, ∑ b ∈ range nL ×ˢ range nL, (∑ I ∈ range nK, ∑ J ∈ range nK, Fo I a*wF I J*Fo J b)*((∫ y, orb a.1 (y 0)*orb a.2 (y 1)*u y)*∫ y, orb b.1 (y 0)*orb b.2 (y 1)*u y) ≤ ∫ y, ww y*u y^2 := by
  refine le_trans (le_of_eq ?_) (baz h hb ho ht hl hu)
  --> ⊢ … = quad nK wF fun I => ∫ (y : Config 2), pF (Fm I) y * u y
  have e (I a b) : Fm I a b=∑ x ∈ range nL ×ˢ range nL, Fo I x*(oO x.1 a*oO x.2 b) := by
    by_cases i : I<nM*nM <;> simp only [Fm,Fo,i,if_true,if_false]
    --> i : I < nM * nM
    --> ⊢ oO (I / nM) a * oO (I % nM) b = ∑ x ∈ range nL ×ˢ range nL, (if x = (I / nM, I % nM) then 1 else 0) * (oO x.1 a * oO x.2 b)
    · simp only [ite_mul,one_mul,zero_mul,sum_ite_eq',inL hz i,if_true]
    --> i : ¬I < nM * nM
    --> ⊢ zA (I - nM * nM) a b = ∑ x ∈ range nL ×ˢ range nL, yF (I - nM * nM) x.1 x.2 * (oO x.1 a * oO x.2 b)
    · simp only [sum_product,zA,zH,mul_sum,mul_left_comm]
  have f (I y) : pF (Fm I) y=∑ x ∈ range nL ×ˢ range nL, Fo I x*(orb x.1 (y 0)*orb x.2 (y 1)) := by
    simp only [pF,e,sum_mul]; rw [sum_comm]; refine sum_congr rfl fun x _ => ?_
    --> x : ℕ × ℕ;  x✝ : x ∈ range nL ×ˢ range nL
    --> ⊢ ∑ x_1 ∈ range nn ×ˢ range nn, Fo I x * (oO x.1 x_1.1 * oO x.2 x_1.2) * pf x_1.1 x_1.2 y = …
    simp only [orb,cb]; rw [sum_mul_sum]; simp only [sum_product,mul_sum,pf]; /-> ⊢ ∑ x_1 ∈ range nn, ∑ x_2 ∈ range nn, Fo I x * (oO x.1 x_1 * oO x.2 x_2) * (ph x_1 (y 0) * ph x_2 (y 1)) = ∑ x_1 ∈ range nn, ∑ i ∈ range nn, Fo I x * (oO x.1 x_1 * ph x_1 (y 0) * (oO x.2 i * ph i (y 1))) -/ exact sc fun _ _ => sc fun _ _ => by ring
  have g (I) : ∫ y, pF (Fm I) y*u y=∑ x ∈ range nL ×ˢ range nL, (∫ y, orb x.1 (y 0)*orb x.2 (y 1)*u y)*Fo I x := by
    simp only [f,sum_mul,mul_assoc (Fo _ _)]
    --> ⊢ ∫ (y : Config 2), ∑ x ∈ range nL ×ˢ range nL, Fo I x * (orb x.1 (y 0) * orb x.2 (y 1) * u y) = …
    rw [integral_finsetSum _ fun x _ => by have := torb hb ho x.1; have := torb hb ho x.2; /-> x : ℕ × ℕ;  x✝ : x ∈ range nL ×ˢ range nL;  this✝ : Trial (orb x.1);  this : Trial (orb x.2)  ⊢ Integrable (fun y => Fo I x * (orb x.1 (y 0) * orb x.2 (y 1) * u y)) volume -/ fun_prop]
    --> ⊢ ∑ i ∈ range nL ×ˢ range nL, ∫ (a : Config 2), Fo I i * (orb i.1 (a 0) * orb i.2 (a 1) * u a) = …
    exact sum_congr rfl fun _ _ => by rw [integral_const_mul,mul_comm]
  simp only [g]; rw [quad_conj]; /-> ⊢ … = ∑ a ∈ range nL ×ˢ range nL, ∑ b ∈ range nL ×ˢ range nL, ((∫ (y : Config 2), orb a.1 (y 0) * orb a.2 (y 1) * u y) * ∑ i ∈ range nK, ∑ j ∈ range nK, Fo i a * wF i j * Fo j b) * ∫ (y : Config 2), orb b.1 (y 0) * orb b.2 (y 1) * u y -/ exact sum_congr rfl fun _ _ => sum_congr rfl fun _ _ => by ring
omit h hl hb ho ht hz in
lemma sw4 {α β} (s : Finset α) (t : Finset β) (f : α → α → β → β → ℝ) : ∑ a ∈ s, ∑ b ∈ s, ∑ c ∈ t, ∑ d ∈ t, f a b c d=∑ c ∈ t, ∑ d ∈ t, ∑ a ∈ s, ∑ b ∈ s, f a b c d := sum_comm_cycle.trans (sum_congr rfl fun _ _ => sum_comm_cycle)
set_option maxHeartbeats 1000000 in
theorem lower : low ≤ curve 0.83 := by
  have R := regular_molecule 6 3 (dilated 0.83 nuclei)
  --> R : Regular (molecule 6 3 (dilated 0.83 nuclei))
  refine R.le_groundEnergy_iff_states.2 fun ψ ⟨s1,s2,P,N⟩ => ?_
  --> ψ : (Fin 6 → Space) → ℝ;  x✝ : (molecule 6 3 (dilated 0.83 nuclei)).IsState ψ;  s1 : ContDiff ℝ (↑⊤) ψ
  --> s2 : HasCompactSupport ψ;  P : (molecule 6 3 (dilated 0.83 nuclei)).Allowed ψ
  --> N : ∫ (x : Fin 6 → Space), ψ x ^ 2 = 1  ⊢ low ≤ (molecule 6 3 (dilated 0.83 nuclei)).energy ψ
  have T : Test ψ := ⟨s1,s2⟩
  have ro (p) := (torb hb ho p).rapid
  --> ro : ∀ (p : ℕ), Rapid (orb p)
  obtain ⟨m,m1,m2⟩ := exists_spinOrbitals (up:=3) (n:=2*nL) (·%2) (f:=fun p => orb (p/2)) (by simp) P T.rapid N (fun _ _ => ro _) (by simp only [iorb h hb ho]; /-> ⊢ psd (2 * nL) fun p q => SpinOrbitals.δ p q - SpinOrbitals.δ (p % 2) (q % 2) * oS (p / 2) (q / 2) -/ exact ho.2.1)
  --> m : SpinOrbitals (fun x => x % 2) (spinCount 6 3)
  --> m1 : ∀ p < 2 * nL, ∀ q < 2 * nL, p % 2 = q % 2 → m.γ p q = spinRdm₁ 3 ψ (p % 2) (orb (p / 2)) (orb (q / 2))
  --> m2 : ∀ p < 2 * nL, ∀ q < 2 * nL, ∀ r < 2 * nL, ∀ s < 2 * nL, p % 2 = r % 2 → q % 2 = s % 2 → m.Γ p q r s = spinRdm₂ 3 ψ (p % 2) (q % 2) (orb (p / 2)) (orb (q / 2)) (orb (r / 2)) (orb (s / 2))
  have dv (p s) (hs : s<2) : (2*p+s)/2=p ∧ (2*p+s)%2=s := by omega
  have O (s) (hs : s<2) : 3*e0+∑ p ∈ range nM, ∑ q ∈ range nM, c1 p q*m.γ (2*p+s) (2*q+s)+∑ e ∈ range nL, inner ℝ (vb m s e) (vb m s e) ≤ ∑ i with spin 3 i=s, ((∫ x, gradSqOf i ψ x)/2+∫ x, v0 (x i)*ψ x^2) := by
    refine le_trans (le_of_eq ?_) (lift_spin (t:=range nL) (M:=fun p q => -a1 p q) (e:=e0) s (by simp) T (wv h) (fun p _ => ro p) fun u hu => ?_)
    --> ⊢ … = (↑(spinCount 6 3 s) * e0 * ∫ (x : Config 6), ψ x ^ 2) - ∑ a ∈ range nL, ∑ b ∈ range nL, -a1 a b * spinRdm₁ 3 ψ s (orb a) (orb b)
    · simp only [neg_mul,sum_neg_distrib,sub_neg_eq_add,add_assoc]; congr 1
      --> ⊢ 3 * e0 = ↑(spinCount 6 3 s) * e0 * ∫ (x : Config 6), ψ x ^ 2
      · interval_cases s <;> simp [spinCount,N]
      --> ⊢ … + … = ∑ x ∈ range nL, ∑ x_1 ∈ range nL, a1 x x_1 * spinRdm₁ 3 ψ s (orb x) (orb x_1)
      trans ∑ p ∈ range nL, ∑ q ∈ range nL, a1 p q*m.γ (2*p+s) (2*q+s)
      --> ⊢ … = ∑ p ∈ range nL, ∑ q ∈ range nL, a1 p q * m.γ (2 * p + s) (2 * q + s)
      · simp only [a1,add_mul,sum_add_distrib,ite_and,ite_mul,zero_mul,sum_ite_irrel,sum_const_zero,cut hz.1.2.2,vb,iss,sum_mul]
        --> ⊢ … + ∑ e ∈ range nL, ∑ i ∈ range nL, ∑ j ∈ range nL, bE e i * bE e j * inner ℝ (v1 m s i) (v1 m s j) = ∑ p ∈ range nM, ∑ q ∈ range nM, c1 p q * m.γ (2 * p + s) (2 * q + s) + ∑ x ∈ range nL, ∑ x_1 ∈ range nL, ∑ i ∈ range nL, bE i x * bE i x_1 * m.γ (2 * x + s) (2 * x_1 + s)
        exact congrArg _ sum_comm_cycle.symm
      --> ⊢ ∑ p ∈ range nL, ∑ q ∈ range nL, a1 p q * m.γ (2 * p + s) (2 * q + s) = …
      exact sc fun p hp => sc fun q hq => by rw [m1 _ (by omega) _ (by omega) (by omega)]; /-> p : ℕ;  hp : p < nL;  q : ℕ;  hq : q < nL  ⊢ a1 p q * spinRdm₁ 3 ψ ((2 * p + s) % 2) (orb ((2 * p + s) / 2)) (orb ((2 * q + s) / 2)) = a1 p q * spinRdm₁ 3 ψ s (orb p) (orb q) -/ simp only [dv _ s hs]
    --> u : Space → ℝ;  hu : Test u
    --> ⊢ e0 * ∫ (y : Space), u y ^ 2 ≤ form₁ v0 u u + ∑ a ∈ range nL, ∑ b ∈ range nL, -a1 a b * ((∫ (y : Space), orb a y * u y) * ∫ (y : Space), orb b y * u y)
    · have := one2 h hb ho hl hu
      --> this : ((e0 * ∫ (x : Space), u x ^ 2) + quad nL a1 fun p => ∫ (x : Space), orb p x * u x) ≤ form₁ v0 u u
      simp only [quad,mul_comm _ (a1 _ _),mul_assoc] at this
      --> this : (e0 * ∫ (x : Space), u x ^ 2) + ∑ x ∈ range nL, ∑ x_1 ∈ range nL, a1 x x_1 * ((∫ (x_2 : Space), orb x x_2 * u x_2) * ∫ (x : Space), orb x_1 x * u x) ≤ form₁ v0 u u
      simp only [neg_mul,sum_neg_distrib]; /-> ⊢ e0 * ∫ (y : Space), u y ^ 2 ≤ form₁ v0 u u + -∑ x ∈ range nL, ∑ x_1 ∈ range nL, a1 x x_1 * ((∫ (y : Space), orb x y * u y) * ∫ (y : Space), orb x_1 y * u y) -/ linarith
  have W (s t) (hs : s<2) (ht' : t<2) : S4 (fun p q r u => (c2 p q r u+c2 q p u r)*m.Γ (2*p+s) (2*q+t) (2*r+s) (2*u+t))-∑ r ∈ range nY, inner ℝ (vy m s t r) (vy m s t r) ≤ ∑ i with spin 3 i=s, ∑ j with spin 3 j=t ∧ j≠i, ∫ x, ww ![x i,x j]*ψ x^2 := by
    refine le_trans (le_of_eq ?_) (lift_pairs (w:=ww) (f:=fun a : ℕ×ℕ => orb a.1) (g:=fun a => orb a.2) s t P T (wW h (N:=2) 0 1) (fun _ _ => ⟨ro _,ro _⟩) fun u hu _ => baz2 h hb ho ht hz hl hu)
    --> ⊢ … = ∑ a ∈ range nL ×ˢ range nL, ∑ b ∈ range nL ×ˢ range nL, (∑ I ∈ range nK, ∑ J ∈ range nK, Fo I a * wF I J * Fo J b) * spinRdm₂ 3 ψ s t (orb a.1) (orb a.2) (orb b.1) (orb b.2)
    let V I := ∑ x ∈ range nL ×ˢ range nL, Fo I x • v2 m s t x.1 x.2
    trans ∑ I ∈ range nK, ∑ J ∈ range nK, wF I J*inner ℝ (V I) (V J)
    --> ⊢ … = ∑ I ∈ range nK, ∑ J ∈ range nK, wF I J * inner ℝ (V I) (V J)
    · have a (I) (i : I<nM*nM) : V I=v2 m s t (I/nM) (I%nM) := by simp only [V,Fo,i,if_true,ite_smul,zero_smul,one_smul,sum_ite_eq',inL hz i]
      have b (r) : V (nM*nM+r)=vy m s t r := by simp [V,Fo,vy,sum_product]
      rw [nK,sum_range_add,sub_eq_add_neg,← sum_neg_distrib]; congr 1
      --> ⊢ … = ∑ x ∈ range (nM * nM), ∑ J ∈ range (nM * nM + nY), wF x J * inner ℝ (V x) (V J)
      · rw [S4,← sum_range_div_mod]; refine sc fun I i => ?_
        --> I : ℕ;  i : I < nM * nM
        --> ⊢ ∑ r ∈ range nM, ∑ s_1 ∈ range nM, (c2 (I / nM) (I % nM) r s_1 + c2 (I % nM) (I / nM) s_1 r) * m.Γ (2 * (I / nM) + s) (2 * (I % nM) + t) (2 * r + s) (2 * s_1 + t) = ∑ J ∈ range (nM * nM + nY), wF I J * inner ℝ (V I) (V J)
        rw [sum_range_add,sz (n:=nY) fun r _ => by simp [wF,i],add_zero,← sum_range_div_mod]
        --> ⊢ ∑ p ∈ range (nM * nM), (c2 (I / nM) (I % nM) (p / nM) (p % nM) + c2 (I % nM) (I / nM) (p % nM) (p / nM)) * m.Γ (2 * (I / nM) + s) (2 * (I % nM) + t) (2 * (p / nM) + s) (2 * (p % nM) + t) = ∑ x ∈ range (nM * nM), wF I x * inner ℝ (V I) (V x)
        exact sc fun J j => by rw [a I i,a J j,wF,if_pos i,if_pos j]; /-> J : ℕ;  j : J < nM * nM  ⊢ (c2 (I / nM) (I % nM) (J / nM) (J % nM) + c2 (I % nM) (I / nM) (J % nM) (J / nM)) * m.Γ (2 * (I / nM) + s) (2 * (I % nM) + t) (2 * (J / nM) + s) (2 * (J % nM) + t) = (c2 (I / nM) (I % nM) (J / nM) (J % nM) + c2 (I % nM) (I / nM) (J % nM) (J / nM)) * inner ℝ (v2 m s t (I / nM) (I % nM)) (v2 m s t (J / nM) (J % nM)) -/ rfl
      --> ⊢ ∑ x ∈ range nY, -inner ℝ (vy m s t x) (vy m s t x) = ∑ x ∈ range nY, ∑ J ∈ range (nM * nM + nY), wF (nM * nM + x) J * inner ℝ (V (nM * nM + x)) (V J)
      · exact sc fun r hr => by simp [wF,de,hr,b]
    --> ⊢ ∑ I ∈ range nK, ∑ J ∈ range nK, wF I J * inner ℝ (V I) (V J) = …
    simp only [V,iss,mul_sum,sum_mul]; rw [sw4]
    --> ⊢ ∑ c ∈ range nL ×ˢ range nL, ∑ d ∈ range nL ×ˢ range nL, ∑ a ∈ range nK, ∑ b ∈ range nK, wF a b * (Fo a c * Fo b d * inner ℝ (v2 m s t c.1 c.2) (v2 m s t d.1 d.2)) = ∑ x ∈ range nL ×ˢ range nL, ∑ x_1 ∈ range nL ×ˢ range nL, ∑ x_2 ∈ range nK, ∑ i ∈ range nK, Fo x_2 x * wF x_2 i * Fo i x_1 * spinRdm₂ 3 ψ s t (orb x.1) (orb x.2) (orb x_1.1) (orb x_1.2)
    refine sum_congr rfl fun x hx => sum_congr rfl fun y hy => sc fun I _ => sc fun J _ => ?_
    --> x : ℕ × ℕ;  hx : x ∈ range nL ×ˢ range nL;  y : ℕ × ℕ;  hy : y ∈ range nL ×ˢ range nL;  I : ℕ
    --> x✝¹ : I < nK;  J : ℕ;  x✝ : J < nK
    --> ⊢ wF I J * (Fo I x * Fo J y * inner ℝ (v2 m s t x.1 x.2) (v2 m s t y.1 y.2)) = Fo I x * wF I J * Fo J y * spinRdm₂ 3 ψ s t (orb x.1) (orb x.2) (orb y.1) (orb y.2)
    simp only [mem_product,mem_range] at hx hy
    --> hx : x.1 < nL ∧ x.2 < nL;  hy : y.1 < nL ∧ y.2 < nL
    have := m2 (2*x.1+s) (by omega) (2*x.2+t) (by omega) (2*y.1+s) (by omega) (2*y.2+t) (by omega) (by omega) (by omega)
    --> this : m.Γ (2 * x.1 + s) (2 * x.2 + t) (2 * y.1 + s) (2 * y.2 + t) = spinRdm₂ 3 ψ ((2 * x.1 + s) % 2) ((2 * x.2 + t) % 2) (orb ((2 * x.1 + s) / 2)) (orb ((2 * x.2 + t) / 2)) (orb ((2 * y.1 + s) / 2)) (orb ((2 * y.2 + t) / 2))
    simp only [dv _ s hs,dv _ t ht'] at this
    --> this : … = spinRdm₂ 3 ψ s t (orb x.1) (orb x.2) (orb y.1) (orb y.2)
    rw [← this]; simp only [v2,v1,SpinOrbitals.Γ]; /-> ⊢ wF I J * (Fo I x * Fo J y * inner ℝ ((m.a (2 * x.2 + t)) ((m.a (2 * x.1 + s)) m.Ψ)) ((m.a (2 * y.2 + t)) ((m.a (2 * y.1 + s)) m.Ψ))) = Fo I x * wF I J * Fo J y * inner ℝ ((m.a (2 * x.2 + t)) ((m.a (2 * x.1 + s)) m.Ψ)) ((m.a (2 * y.2 + t)) ((m.a (2 * y.1 + s)) m.Ψ)) -/ ring
  have O' := sum_le_sum fun s hs => O s (mem_range.1 hs)
  --> O' : ∑ i ∈ range 2, (3 * e0 + ∑ p ∈ range nM, ∑ q ∈ range nM, c1 p q * m.γ (2 * p + i) (2 * q + i) + ∑ e ∈ range nL, inner ℝ (vb m i e) (vb m i e)) ≤ ∑ i ∈ range 2, ∑ i with spin 3 i = i, ((∫ (x : Config 6), gradSqOf i ψ x) / 2 + ∫ (x : Fin 6 → Space), v0 (x i) * ψ x ^ 2)
  have W' := sum_le_sum fun s hs => sum_le_sum fun t ht => W s t (mem_range.1 hs) (mem_range.1 ht)
  --> W' : ∑ i ∈ range 2, ∑ i_1 ∈ range 2, ((S4 fun p q r u => (c2 p q r u + c2 q p u r) * m.Γ (2 * p + i) (2 * q + i_1) (2 * r + i) (2 * u + i_1)) - ∑ r ∈ range nY, inner ℝ (vy m i i_1 r) (vy m i i_1 r)) ≤ ∑ i ∈ range 2, ∑ i_1 ∈ range 2, ∑ i with spin 3 i = i, ∑ j with spin 3 j = i_1 ∧ j ≠ i, ∫ (x : Fin 6 → Space), ww ![x i, x j] * ψ x ^ 2
  rw [← sum_by_spin] at O'; rw [← sum_pairs_by_spin] at W'
  --> O' : ∑ i ∈ range 2, (3 * e0 + ∑ p ∈ range nM, ∑ q ∈ range nM, c1 p q * m.γ (2 * p + i) (2 * q + i) + ∑ e ∈ range nL, inner ℝ (vb m i e) (vb m i e)) ≤ ∑ i, ((∫ (x : Config 6), gradSqOf i ψ x) / 2 + ∫ (x : Fin 6 → Space), v0 (x i) * ψ x ^ 2)
  --> W' : … ≤ ∑ i, ∑ j < i, ((∫ (x : Fin 6 → Space), ww ![x i, x j] * ψ x ^ 2) + ∫ (x : Fin 6 → Space), ww ![x j, x i] * ψ x ^ 2)
  have sy (i j : Fin 6) : (∫ x, ww ![x i,x j]*ψ x^2)+(∫ x, ww ![x j,x i]*ψ x^2)=2*∫ x, ww ![x i,x j]*ψ x^2 := by
    rw [two_mul]; congr 2 with x; /-> x : Fin 6 → Space  ⊢ ww ![x j, x i] * ψ x ^ 2 = ww ![x i, x j] * ψ x ^ 2 -/ simp [ww,norm_sub_rev (x i)]
  have S := sos m hz; have Y := ybound m hz
  --> S : 0 ≤ (S4 fun p q r s => c2 p q r s * Ga m p q r s) + ∑ p ∈ range nM, ∑ r ∈ range nM, c1 p r * ga m p r + c0
  --> Y : ∑ s ∈ range 2, ∑ t ∈ range 2, ∑ r ∈ range nY, inner ℝ (vy m s t r) (vy m s t r) ≤ 2 * ∑ s ∈ range 2, ∑ e ∈ range nL, inner ℝ (vb m s e) (vb m s e)
  have X : S4 (fun p q r s => c2 q p s r*Ga m p q r s)=S4 fun p q r s => c2 p q r s*Ga m p q r s := by
    unfold S4; rw [sum_comm]; refine sc fun p _ => sc fun q _ => ?_
    --> p : ℕ;  x✝¹ : p < nM;  q : ℕ;  x✝ : q < nM
    --> ⊢ ∑ r ∈ range nM, ∑ s ∈ range nM, (fun p q r s => c2 q p s r * Ga m p q r s) q p r s = ∑ r ∈ range nM, ∑ s ∈ range nM, (fun p q r s => c2 p q r s * Ga m p q r s) p q r s
    rw [sum_comm]; /-> ⊢ ∑ y ∈ range nM, ∑ x ∈ range nM, … q p x y = … -/ exact sc fun r _ => sc fun s _ => congrArg _ (Gsw m p q r s)
  have w1 (i : Fin 6) : Integrable fun x : Config 6 => v0 (x i)*ψ x^2 := by have := wv h; /-> this : Weight v0 -/ fun_prop
  have wi {w : Config 6 → ℝ} (_ : Weight w) : Integrable fun x => w x*ψ x^2 := by fun_prop
  have w2 (i j : Fin 6) := wi (wW h i j)
  --> w2 : ∀ (i j : Fin 6), Integrable (fun x => ww ![x i, x j] * ψ x ^ 2) volume
  have i0 : Integrable fun x => (low+c0-6*e0)*ψ x^2 := by fun_prop
  have i1 := integrable_finsetSum univ fun i _ => w1 i
  --> i1 : Integrable (fun a => ∑ i, v0 (a i) * ψ a ^ 2) volume
  have i2 (i) := integrable_finsetSum (Iio i) fun j _ => w2 i j
  --> i2 : ∀ (i : Fin 6), Integrable (fun a => ∑ i_1 < i, ww ![a i, a i_1] * ψ a ^ 2) volume
  have i3 := integrable_finsetSum univ fun i _ => i2 i
  --> i3 : Integrable (fun a => ∑ i, ∑ i_1 < i, ww ![a i, a i_1] * ψ a ^ 2) volume
  have E := integral_mono ((i0.fun_add i1).fun_add i3) (wi R.weight) fun x => by
    --> x : Fin 6 → Space
    --> ⊢ (low + c0 - 6 * e0) * ψ x ^ 2 + ∑ i, v0 (x i) * ψ x ^ 2 + ∑ i, ∑ i_1 < i, ww ![x i, x i_1] * ψ x ^ 2 ≤ ….potential x * ψ x ^ 2
    simpa only [add_mul,sum_mul] using mul_le_mul_of_nonneg_right (ons h hl x) (sq_nonneg (ψ x))
  --> E : ∫ (x : Fin 6 → Space), (low + c0 - 6 * e0) * ψ x ^ 2 + ∑ i, v0 (x i) * ψ x ^ 2 + ∑ i, ∑ i_1 < i, ww ![x i, x i_1] * ψ x ^ 2 ≤ ∫ (x : Fin 6 → Space), (molecule 6 3 (dilated 0.83 nuclei)).potential x * ψ x ^ 2
  rw [integral_add (i0.fun_add i1) i3,integral_add i0 i1,integral_const_mul,N,integral_finsetSum _ fun i _ => w1 i,integral_finsetSum _ fun i _ => i2 i] at E
  --> E : ((low + c0 - 6 * e0) * 1 + ∑ i, ∫ (a : Config 6), v0 (a i) * ψ a ^ 2) + ∑ i, ∫ (a : Config 6), ∑ i_1 < i, ww ![a i, a i_1] * ψ a ^ 2 ≤ …
  simp only [fun i => integral_finsetSum (Iio i) fun j _ => w2 i j] at E
  --> E : … + ∑ x, ∑ i < x, ∫ (a : Config 6), ww ![a x, a i] * ψ a ^ 2 ≤ …
  rw [energy_eq R.weight T.trial]
  --> ⊢ low ≤ ∑ i, (∫ (x : Config 6), gradSqOf i ψ x) / (2 * ….mass i) + ∫ (x : Fin 6 → Space), (molecule 6 3 (dilated 0.83 nuclei)).potential x * ψ x ^ 2
  simp only [show ∀ i, (molecule 6 3 (dilated 0.83 nuclei)).mass i=1 from fun _ => rfl,mul_one]
  --> ⊢ low ≤ ∑ x, (∫ (x_1 : Config 6), gradSqOf x ψ x_1) / 2 + …
  simp only [sy,← mul_sum] at W'
  --> W' : … ≤ 2 * ∑ i, ∑ i_1 < i, ∫ (x : Fin 6 → Space), ww ![x i, x i_1] * ψ x ^ 2
  simp only [S4,Ga,ga,sum_range_succ,sum_range_zero,zero_add,mul_add,add_mul,sum_add_distrib] at O' W' S Y X
  --> O' : 3 * e0 + 3 * e0 + (∑ p ∈ range nM, ∑ q ∈ range nM, c1 p q * m.γ (2 * p + 0) (2 * q + 0) + ∑ p ∈ range nM, ∑ q ∈ range nM, c1 p q * m.γ (2 * p + 1) (2 * q + 1)) + (∑ e ∈ range nL, inner ℝ (vb m 0 e) (vb m 0 e) + ∑ e ∈ range nL, inner ℝ (vb m 1 e) (vb m 1 e)) ≤ ∑ x, (∫ (x_1 : Config 6), gradSqOf x ψ x_1) / 2 + ∑ x, ∫ (x_1 : Fin 6 → Space), v0 (x_1 x) * ψ x_1 ^ 2
  --> Y : ∑ r ∈ range nY, inner ℝ (vy m 0 0 r) (vy m 0 0 r) + ∑ r ∈ range nY, inner ℝ (vy m 1 0 r) (vy m 1 0 r) + (∑ r ∈ range nY, inner ℝ (vy m 0 1 r) (vy m 0 1 r) + ∑ r ∈ range nY, inner ℝ (vy m 1 1 r) (vy m 1 1 r)) ≤ 2 * ∑ e ∈ range nL, inner ℝ (vb m 0 e) (vb m 0 e) + 2 * ∑ e ∈ range nL, inner ℝ (vb m 1 e) (vb m 1 e)
  linarith
end B
end
end

-- Module Up
def Up.Facts : Prop :=
  (((0 : ℕ) < (Numerics.«uG»)) ∧ (((Numerics.«uB» (0 : ℕ)) ≤ (0.83 : ℝ)) ∧ ((1.2 : ℝ) ≤ (Numerics.«uB» (Numerics.«uG»))))) ∧
  (∀ «g» : ℕ, «g» < (Numerics.«uG») → (∀ «a» : ℕ, «a» < (Numerics.«uN» «g») → (Numerics.psd (6 : ℕ) fun «i» «j» : ℕ => ((Numerics.«uA» «g» «a» «i» «j») … (the rest restates the numerics in Lean)
section
namespace Up
open QM Numerics Finset QM.ECG
noncomputable def sys (t s e : ℝ) : Particles 6 := ⟨fun _ => 1, fun x => s*(molecule 6 3 (dilated t nuclei)).potential x-e,Pauli 3⟩
lemma wt (t s e) : Weight (sys t s e).potential := by simp only [sys,molecule]; /-> ⊢ Weight fun x => s * (coulomb (dilated t nuclei) x + nuclearRepulsion (dilated t nuclei)) - e -/ fun_prop
lemma uI_eq (u p) : uI u p = qm_avg_inv u p := by
  unfold uI; split_ifs with h
  --> h : uTiny < p ∧ 0 < u  ⊢ erf (1 / √u * √p) / √p = qm_avg_inv u p
  · have hp : 0<p := lt_trans (by norm_num [uTiny]) h.1
    rw [← softCoulomb_eq_erf _ (by positivity),softCoulomb_eq_boys,qm_avg_inv,div_pow,Real.sq_sqrt hp.le,Real.sq_sqrt h.2.le,Real.sqrt_mul Real.pi_pos.le]
    --> ⊢ 2 * (1 / √u) / √Real.pi * boys 0 (1 ^ 2 / u * p) = 2 / (√Real.pi * √u) * boys 0 (p / u)
    congr 1
    --> ⊢ 2 * (1 / √u) / √Real.pi = 2 / (√Real.pi * √u)
    · ring
    --> ⊢ boys 0 (1 ^ 2 / u * p) = boys 0 (p / u)
    · congr 1; /-> ⊢ 1 ^ 2 / u * p = p / u -/ ring
  --> h : ¬(uTiny < p ∧ 0 < u)  ⊢ qm_avg_inv u p = qm_avg_inv u p
  · rfl
noncomputable def gs (g a : ℕ) := gauss (square 6 (uA g a)) (points 6 (uS g a))
lemma iio (i : Fin 6) (f : ℕ → ℝ) : ∑ j ∈ range i, f j = ∑ j ∈ Iio i, f j := by
  rw [← Nat.Iio_eq_range,← Fin.map_valEmbedding_Iio,sum_map]; rfl
lemma el (g a b p : ℕ) (z : ℝ) (ha : (square 6 (uA g a)).PosDef) (hb : (square 6 (uA g b)).PosDef) :
    form (sys (uD g 0) z (uD g 1+z*uD g 2)) (gs g a) (fun x => gs g b (x ∘ (spinPerm 6 3 p).symm)) = uE g a b p 0+z*uE g a b p 1 := by
  obtain ⟨hB,e⟩ := permute_tables hb (q:=uQ p) (spinPerm_val (up:=3) p) (uS g b)
  --> hB : (square 6 fun i j => uA g b (uQ p i) (uQ p j)).PosDef
  --> e : ∀ (x : Fin 6 → Space), gauss (square 6 (uA g b)) (points 6 (uS g b)) (x ∘ ⇑(Equiv.symm (spinPerm 6 3 p))) = gauss (square 6 fun i j => uA g b (uQ p i) (uQ p j)) (points 6 fun i => uS g b (uQ p i)) x
  simp only [gs,e]
  --> ⊢ (form … (gauss (square 6 (uA g a)) (points 6 (uS g a))) fun x => gauss (square 6 fun i j => uA g b (uQ p i) (uQ p j)) (points 6 fun i => uS g b (uQ p i)) x) = uE g a b p 0 + z * uE g a b p 1
  have hK := (ha.add hB).inv
  --> hK : (square 6 (uA g a) + square 6 fun i j => uA g b (uQ p i) (uQ p j))⁻¹.PosDef
  rw [form_gauss (wt _ _ _) ha hB]
  simp only [sys]
  rw [avg_sub hK _ (by simp only [molecule]; fun_prop) (by fun_prop),avg_const hK,avg_const_mul,avg_molecule hK]
  unfold uE
  extract_lets A B s t C0 C1 C2 C3 C4 C5 K v m r
  --> A B s t C0 C1 C2 C3 C4 C5 K v m r : ℕ → ℕ → ℝ  ⊢ (long)
  obtain ⟨h1,h2,h3,h4⟩ := of_tables ha hB (uS g a) (fun i => uS g b (uQ p i)) C0 K m rfl rfl rfl
  --> h1 : (square 6 (uA g a) + square 6 fun i j => uA g b (uQ p i) (uQ p j))⁻¹ = square 6 K
  --> h2 : centre (square 6 (uA g a)) (square 6 fun i j => uA g b (uQ p i) (uQ p j)) (points 6 (uS g a)) (points 6 fun i => uS g b (uQ p i)) = points 6 m
  --> h3 : overlap (square 6 (uA g a)) (square 6 fun i j => uA g b (uQ p i) (uQ p j)) (points 6 (uS g a)) (points 6 fun i => uS g b (uQ p i)) = Real.exp (∑ i ∈ range 6, ∑ k ∈ range 3, (uS g a i k - uS g b (uQ p i) k) * ∑ j ∈ range 6, uA g a i j * (m j k - uS g a j k)) * √(Real.pi ^ 6 / ∏ k ∈ range 6, eliminate C0 k k k) ^ 3
  --> h4 : ∀ (i : Fin 6), kineticRatio (square 6 (uA g a)) (square 6 fun i j => uA g b (uQ p i) (uQ p j)) (points 6 (uS g a)) (points 6 fun i => uS g b (uQ p i)) i = 3 * ∑ j ∈ range 6, uA g a (↑i) j * ∑ l ∈ range 6, K j l * uA g b (uQ p ↑i) (uQ p l) - 2 * ∑ k ∈ range 3, (∑ j ∈ range 6, uA g a (↑i) j * (m j k - uS g a j k)) ^ 2
  --> ⊢ (long)
  have hd : ∏ k ∈ range 6, eliminate C0 k k k = C0 0 0*C1 1 1*C2 2 2*C3 3 3*C4 4 4*C5 5 5 := by
    simp only [prod_range_succ,prod_range_zero,one_mul]; /-> ⊢ eliminate C0 0 0 0 * eliminate C0 1 1 1 * eliminate C0 2 2 2 * eliminate C0 3 3 3 * eliminate C0 4 4 4 * eliminate C0 5 5 5 = … -/ rfl
  rw [h1,h2,h3,hd]
  simp only [h4,dilR,dilS,uI_eq,if_true,one_ne_zero,if_false,div_one,r]
  clear_value m K C5 C4 C3 C2 C1
  simp only [Finset.sum_range (n:=6),Finset.sum_range (n:=3),iio,EuclideanSpace.norm_sq_eq,Real.norm_eq_abs,sq_abs,PiLp.sub_apply,nuc_ap,points,A,B,s,t]
  have k (o T V x y : ℝ) : o*(T+(z*V-(x+z*y)))=o*(T-x)+z*(o*(V-y)) := by ring
  exact k ..
lemma reg (t z) : Regular (sys t z 0) :=
  Mild.regular (by simp only [sys,molecule,sub_zero]; fun_prop) (fun _ => one_pos) (sector_pauli 3)
lemma one (g : ℕ) (z : ℝ) (hz : 0<z) (h : ∀ a<uN g, (square 6 (uA g a)).PosDef) (h0 : uT g 0<0 ∧ uT g 1<0) :
    (sys (uD g 0) z 0).groundEnergy < uD g 1+z*uD g 2 := by
  have tg (a) (ha : a ∈ range (uN g)) : Trial (gs g a) := trial_gauss (h a (mem_range.1 ha)) _
  have ta (a ha) := trial_antisym 3 (tg a ha)
  --> ta : ∀ a ∈ range (uN g), Trial (antisym 3 (gs g a))
  let f := fun x => ∑ a ∈ range (uN g), uP g a 48*antisym 3 (gs g a) x
  have tf : Trial f := Trial.sum _ fun a ha => (ta a ha).const_mul _
  have pf : Pauli 3 f := fun i j a b x => by simp only [f,pauli_antisym 3 _ i j a b x,mul_neg,sum_neg_distrib]
  refine (reg _ _).groundEnergy_lt ((smoothable_pauli 3).admits tf pf) ?_
  --> ⊢ (sys (uD g 0) z 0).energy f < (uD g 1 + z * uD g 2) * ∫ (x : Config 6), f x ^ 2
  have e : form (sys (uD g 0) z (uD g 1+z*uD g 2)) f f = 36*(uT g 0+z*uT g 1) := by
    rw [form_sum_sum (wt _ _ _) _ _ _ _ ta ta,tri _ _ fun a _ b _ => by rw [form_comm]; /-> a : ℕ;  x✝¹ : a < uN g;  b : ℕ;  x✝ : b < uN g  ⊢ uP g a 48 * form … (antisym 3 (gs g b)) (antisym 3 (gs g a)) * uP g b 48 = uP g b 48 * form (sys (uD g 0) z (uD g 1 + z * uD g 2)) (antisym 3 (gs g b)) (antisym 3 (gs g a)) * uP g a 48 -/ ring]
    --> ⊢ (∑ a ∈ range (uN g), ∑ b ∈ range (uN g), if a < b then 0 else (if a = b then 1 else 2) * (uP g a 48 * form … (antisym 3 (gs g a)) (antisym 3 (gs g b)) * uP g b 48)) = 36 * (uT g 0 + z * uT g 1)
    simp only [uT,mul_sum (range (uN g)),← sum_add_distrib]
    --> ⊢ … = ∑ x ∈ range (uN g), ∑ i ∈ range (uN g), 36 * ((if x < i then 0 else ↑(if x = i then 1 else 2) * ((uP g x 48 * ∑ p ∈ range 36, qm_perm_sign 6 3 p * uE g x i p 0) * uP g i 48)) + z * if x < i then 0 else ↑(if x = i then 1 else 2) * ((uP g x 48 * ∑ p ∈ range 36, qm_perm_sign 6 3 p * uE g x i p 1) * uP g i 48))
    refine sum_congr rfl fun a ha => sum_congr rfl fun b hb => ?_
    --> a : ℕ;  ha : a ∈ range (uN g);  b : ℕ;  hb : b ∈ range (uN g)
    --> ⊢ (if a < b then 0 else …) = 36 * ((if a < b then 0 else ↑(if a = b then 1 else 2) * ((uP g a 48 * ∑ p ∈ range 36, qm_perm_sign 6 3 p * uE g a b p 0) * uP g b 48)) + z * if a < b then 0 else ↑(if a = b then 1 else 2) * ((uP g a 48 * ∑ p ∈ range 36, qm_perm_sign 6 3 p * uE g a b p 1) * uP g b 48))
    rw [form_antisym (wt _ _ _) (fun _ _ => rfl) (fun p x => by simp only [sys,molecule_potential_comp]) (tg a ha) (tg b hb)]
    --> ⊢ (if a < b then 0 else (if a = b then 1 else 2) * (uP g a 48 * (↑(qm_perms 6 3) * ∑ p ∈ range (qm_perms 6 3), qm_perm_sign 6 3 p * form … (gs g a) fun x => gs g b (x ∘ ⇑(Equiv.symm (spinPerm 6 3 p)))) * uP g b 48)) = …
    simp only [el g a b _ z (h a (mem_range.1 ha)) (h b (mem_range.1 hb)),show qm_perms 6 3=36 by simp [qm_perms,qm_choices],mul_add,sum_add_distrib,mul_left_comm _ z,← mul_sum]
    --> ⊢ (if a < b then 0 else (if a = b then 1 else 2) * ((uP g a 48 * (↑36 * ∑ x ∈ range 36, qm_perm_sign 6 3 x * uE g a b x 0) + z * (uP g a 48 * (↑36 * ∑ i ∈ range 36, qm_perm_sign 6 3 i * uE g a b i 1))) * uP g b 48)) = (36 * if a < b then 0 else …) + z * (36 * …)
    split_ifs <;> push_cast <;> ring
  have e2 := energy_perturb (V:=fun _ => -(uD g 1+z*uD g 2)) (wt (uD g 0) z 0) (by fun_prop) tf
  --> e2 : ((sys (uD g 0) z 0).perturb fun x => -(uD g 1 + z * uD g 2)).energy f = (sys (uD g 0) z 0).energy f + mean (fun x => -(uD g 1 + z * uD g 2)) f
  have e3 (t c) : (sys t z 0).perturb (fun _ => -c) = sys t z c := by simp [sys,Particles.perturb,sub_eq_add_neg]
  --> e3 : ∀ (t c : ℝ), ((sys t z 0).perturb fun x => -c) = sys t z c
  rw [e3,← form_self,e,mean,integral_const_mul] at e2
  --> e2 : 36 * (uT g 0 + z * uT g 1) = (sys (uD g 0) z 0).energy f + -(uD g 1 + z * uD g 2) * ∫ (a : Fin 6 → Space), f a ^ 2
  nlinarith [h0.1,mul_neg_of_pos_of_neg hz h0.2]
lemma scale (t s : ℝ) (hs : 0<s) : curve t = s^2*(sys (s*t) s⁻¹ 0).groundEnergy := by
  refine groundEnergy_similarity (.refl ℝ _) 0 hs rfl (fun x => ?_) (pauli_similarity _ _ hs 3)
  --> x : Fin 6 → Space
  --> ⊢ (molecule 6 3 (dilated t nuclei)).potential x = s ^ 2 * (sys (s * t) s⁻¹ 0).potential fun i => s • (LinearIsometryEquiv.refl ℝ Space) (x i) + 0
  have a (a) : nuc (s*t) a = s • nuc t a := by ext k; /-> k : Fin 3  ⊢ (nuc (s * t) a).ofLp k = (s • nuc t a).ofLp k -/ simp [nuc_ap,mul_assoc]
  have b : nR (s*t) = nR t/s := by
    simp only [nR,mul_assoc s,← mul_sub s,mul_pow s,← mul_sum,Real.sqrt_mul (sq_nonneg s),Real.sqrt_sq hs.le,sum_div,div_mul_eq_div_div_swap]
  simp only [sys,molecule,coulomb,dilR,dilS,a,b,add_zero,LinearIsometryEquiv.coe_refl,id,← smul_sub,norm_smul,Real.norm_of_nonneg hs.le,div_mul_eq_div_div_swap,← sum_div,← sub_div]
  --> ⊢ ∑ x_1, (∑ j < x_1, 1 / ‖x x_1 - x j‖ - ∑ x_2 ∈ range 3, nZ x_2 / ‖x x_1 - nuc t x_2‖) + nR t = s ^ 2 * (s⁻¹ * ((∑ i, (∑ i_1 < i, 1 / ‖x i - x i_1‖ - ∑ i_1 ∈ range 3, nZ i_1 / ‖x i - nuc t i_1‖)) / s + nR t / s) - 0)
  generalize (∑ i : Fin 6, _ : ℝ) = y
  --> y : ℝ  ⊢ y + nR t = s ^ 2 * (s⁻¹ * (y / s + nR t / s) - 0)
  field_simp; /-> ⊢ y + nR t = y + nR t - s ^ 2 * 0 -/ ring
lemma uJ_le (y u p) (hp : 0≤p) : y*uI u p ≤ y*uJ y u p := by
  unfold uJ; split_ifs with a b
  --> a : uCut < |y|  ⊢ y * uI u p ≤ y * uI u p
  · rfl
  --> a : ¬uCut < |y|;  b : 0 < y  ⊢ y * uI u p ≤ y * (2 / √(Real.pi * u))
  · rw [uI_eq,qm_avg_inv]
    --> ⊢ y * (2 / √(Real.pi * u) * boys 0 (p / u)) ≤ y * (2 / √(Real.pi * u))
    rcases le_total 0 u with c|c
    --> c : 0 ≤ u
    · have : boys 0 (p/u) ≤ 1 := by simpa [boys_at_zero] using boys_antitone 0 (div_nonneg hp c)
      exact mul_le_mul_of_nonneg_left (mul_le_of_le_one_right (by positivity) this) b.le
    --> c : u ≤ 0
    · rw [Real.sqrt_eq_zero_of_nonpos (mul_nonpos_of_nonneg_of_nonpos Real.pi_pos.le c)]; /-> ⊢ y * (2 / 0 * boys 0 (p / u)) ≤ y * (2 / 0) -/ simp
  --> a : ¬uCut < |y|;  b : ¬0 < y  ⊢ y * uI u p ≤ y * 0
  · rw [uI_eq]; /-> ⊢ y * qm_avg_inv u p ≤ y * 0 -/ exact mul_le_mul_of_nonpos_left (mul_nonneg (by positivity) (boys_nonneg ..)) (not_lt.1 b)
lemma uF_le (g a b p w x) : x*uE g a b p w ≤ uF g a b p w x := by
  unfold uE uF
  extract_lets A B s t C0 C1 C2 C3 C4 C5 K v m r y
  --> A B s t C0 C1 C2 C3 C4 C5 K v m r : ℕ → ℕ → ℝ;  y : ℝ  ⊢ (long)
  rw [← mul_assoc]; change y*_ ≤ _
  clear_value y r m K
  split_ifs
  --> h✝ : w = 0
  --> ⊢ y * (∑ i ∈ range 6, (3 * ∑ j ∈ range 6, A i j * ∑ l ∈ range 6, K j l * B i l - 2 * ∑ k ∈ range 3, r i k ^ 2) - uD g 1) ≤ y * (∑ i ∈ range 6, (3 * ∑ j ∈ range 6, A i j * ∑ l ∈ range 6, K j l * B i l - 2 * ∑ k ∈ range 3, r i k ^ 2) - uD g 1)
  · rfl
  --> h✝ : ¬w = 0  ⊢ (long)
  simp only [mul_sub y,mul_add y,mul_sum _ _ y]
  refine sub_le_sub_right (add_le_add (sum_le_sum fun i _ => sub_le_sub (sum_le_sum fun j _ => uJ_le _ _ _ (by positivity)) (sum_le_sum fun j _ => ?_)) le_rfl) _
  --> i : ℕ;  x✝¹ : i ∈ range 6;  j : ℕ;  x✝ : j ∈ range 3
  --> ⊢ y * (nZ j * uJ (-y) (K i i) (∑ k ∈ range 3, (m i k - uD g 0 * nX j k) ^ 2)) ≤ y * (nZ j * uI (K i i) (∑ k ∈ range 3, (m i k - uD g 0 * nX j k) ^ 2))
  have z : 0≤nZ j := by unfold nZ; /-> ⊢ 0 ≤ if j = 0 then 4 else if j = 1 then 1 else 2 -/ split_ifs <;> norm_num
  linarith [mul_le_mul_of_nonneg_left (uJ_le (-y) (K i i) (∑ k ∈ range 3, (m i k-uD g 0*nX j k)^2) (by positivity)) z]
lemma uW_le (g w) : uT g w ≤ uW g w := by
  simp only [uT,uW]; refine sum_le_sum fun a _ => sum_le_sum fun b _ => ?_
  --> a : ℕ;  x✝¹ : a ∈ range (uN g);  b : ℕ;  x✝ : b ∈ range (uN g)
  --> ⊢ (if a < b then 0 else ↑(if a = b then 1 else 2) * ((uP g a 48 * ∑ p ∈ range 36, qm_perm_sign 6 3 p * uE g a b p w) * uP g b 48)) ≤ if a < b then 0 else ∑ p ∈ range 36, uF g a b p w (↑(if a = b then 1 else 2) * (uP g a 48 * qm_perm_sign 6 3 p * uP g b 48))
  by_cases h : a<b <;> simp only [h,if_true,if_false,le_refl,mul_sum,sum_mul]
  --> h : ¬a < b
  --> ⊢ ∑ i ∈ range 36, ↑(if a = b then 1 else 2) * (uP g a 48 * (qm_perm_sign 6 3 i * uE g a b i w) * uP g b 48) ≤ …
  exact sum_le_sum fun p _ => le_trans (le_of_eq (by ring)) (uF_le ..)
theorem upper (h : Up.Facts) (t : ℝ) (ht : t ∈ Set.Icc (0.83:ℝ) 1.2) : curve t ≤ uU := by
  obtain ⟨⟨a,b,c⟩,d,e,f,-⟩ := h
  --> a : 0 < uG;  b : uB 0 ≤ 0.83;  c : 1.2 ≤ uB uG
  --> d : ∀ g < uG, ∀ a < uN g, psd 6 fun i j => uA g a i j - if i = j then 1e-5 else 0
  --> e : ∀ g < uG, 0 < uD g 0 ∧ 0 < uD g 1 ∧ 0 < uB g ∧ ∀ k < 2, uD g 1 * (uD g 0 / uB (g + k)) ^ 2 + uD g 2 * (uD g 0 / uB (g + k)) ≤ uU
  --> f : ∀ g < uG, uW g 0 < 0 ∧ uW g 1 < 0
  obtain ⟨g,hg,l,r⟩ := exists_mesh_cell uB a ⟨b.trans ht.1,ht.2.trans c⟩
  --> g : ℕ;  hg : g < uG;  l : uB g ≤ t;  r : t ≤ uB (g + 1)
  obtain ⟨p,q,w,k⟩ := e g hg
  --> p : 0 < uD g 0;  q : 0 < uD g 1;  w : 0 < uB g
  --> k : ∀ k < 2, uD g 1 * (uD g 0 / uB (g + k)) ^ 2 + uD g 2 * (uD g 0 / uB (g + k)) ≤ uU
  have t0 := w.trans_le l
  --> t0 : 0 < t
  have hs := div_pos p t0
  --> hs : 0 < uD g 0 / t
  have o := one g _ (inv_pos.2 hs) (fun a ha => posDef_square (by norm_num) (fun i _ j _ => by simp only [uA,max_comm,min_comm]) (d g hg a ha)) ⟨(uW_le ..).trans_lt (f g hg).1,(uW_le ..).trans_lt (f g hg).2⟩
  --> o : (sys (uD g 0) (uD g 0 / t)⁻¹ 0).groundEnergy < uD g 1 + (uD g 0 / t)⁻¹ * uD g 2
  rw [scale t _ hs,div_mul_cancel₀ _ t0.ne']
  --> ⊢ (uD g 0 / t) ^ 2 * (sys (uD g 0) (uD g 0 / t)⁻¹ 0).groundEnergy ≤ uU
  refine (mul_le_mul_of_nonneg_left o.le (sq_nonneg _)).trans ?_
  --> ⊢ (uD g 0 / t) ^ 2 * (uD g 1 + (uD g 0 / t)⁻¹ * uD g 2) ≤ uU
  have k0 := k 0 (by simp); have k1 := k 1 (by simp)
  --> k0 : uD g 1 * (uD g 0 / uB (g + 0)) ^ 2 + uD g 2 * (uD g 0 / uB (g + 0)) ≤ uU
  --> k1 : uD g 1 * (uD g 0 / uB (g + 1)) ^ 2 + uD g 2 * (uD g 0 / uB (g + 1)) ≤ uU
  have l' := div_le_div_of_nonneg_left p.le w l
  --> l' : uD g 0 / t ≤ uD g 0 / uB g
  have r' := div_le_div_of_nonneg_left p.le t0 r
  --> r' : uD g 0 / uB (g + 1) ≤ uD g 0 / t
  rw [add_zero] at k0
  --> k0 : uD g 1 * (uD g 0 / uB g) ^ 2 + uD g 2 * (uD g 0 / uB g) ≤ uU
  clear o
  generalize uD g 0/t=s at *
  --> s : ℝ;  hs : 0 < s;  l' : s ≤ uD g 0 / uB g;  r' : uD g 0 / uB (g + 1) ≤ s
  --> ⊢ s ^ 2 * (uD g 1 + s⁻¹ * uD g 2) ≤ uU
  generalize uD g 0/uB g=x at *
  --> x : ℝ;  k0 : uD g 1 * x ^ 2 + uD g 2 * x ≤ uU;  l' : s ≤ x
  generalize uD g 0/uB (g+1)=y at *
  --> y : ℝ;  k1 : uD g 1 * y ^ 2 + uD g 2 * y ≤ uU;  r' : y ≤ s
  rw [show s^2*(uD g 1+s⁻¹*uD g 2)=uD g 1*s^2+uD g 2*s by field_simp]
  --> ⊢ uD g 1 * s ^ 2 + uD g 2 * s ≤ uU
  rcases le_total 0 (uD g 1*(x+s)+uD g 2) with u|u
  --> u : 0 ≤ uD g 1 * (x + s) + uD g 2
  · nlinarith only [mul_nonneg u (sub_nonneg.2 l'),k0]
  --> u : uD g 1 * (x + s) + uD g 2 ≤ 0
  · have : uD g 1*(y+s)+uD g 2 ≤ 0 := by nlinarith only [u,l',r',q]
    nlinarith only [mul_nonneg (neg_nonneg.2 this) (sub_nonneg.2 r'),k1]
end Up
end

-- Module Main
def Main.Facts : Prop :=
  ((-(18.03174 : ℝ)) ≤ (Numerics.«low»)) ∧
  True
theorem Facts.Pt (h : _root_.Facts) : Pt.Facts :=
  ⟨h.1, h.2.1, trivial⟩
theorem Facts.Ba (h : _root_.Facts) : Ba.Facts :=
  ⟨h.2.2.1, trivial⟩
theorem Facts.So (h : _root_.Facts) : So.Facts :=
  ⟨h.2.2.2.1, h.2.2.2.2.1, h.2.2.2.2.2.1, trivial⟩
theorem Facts.On (h : _root_.Facts) : On.Facts :=
  ⟨h.2.2.2.2.2.2.1, h.2.2.2.2.2.2.2.1, h.2.2.2.2.2.2.2.2.1, h.2.2.2.2.2.2.2.2.2.1, trivial⟩
theorem Facts.Tw (h : _root_.Facts) : Tw.Facts := …  -- left out, as it's much like another proof
theorem Facts.Lo (h : _root_.Facts) : Lo.Facts := …  -- left out, as it's much like another proof
theorem Facts.Up (h : _root_.Facts) : Up.Facts := …  -- left out, as it's much like another proof
theorem Facts.Main (h : _root_.Facts) : Main.Facts :=
  ⟨h.2.2.2.2.2.2.2.2.2.2.2.2.2.2.2.2.2.2.2.2.2.1, trivial⟩
section
theorem main : Facts → Claim (-18.03174) ∧ ¬Claim (-17.770249) := fun h => by
  --> ⊢ Claim (-18.03174) ∧ ¬Claim (-17.770249)
  have u : ∀ y ∈ curve '' Set.Icc 0.83 1.2, y ≤ Numerics.uU := by
    rintro _ ⟨t,ht,rfl⟩; /-> t : ℝ;  ht : t ∈ Set.Icc 0.83 1.2  ⊢ curve t ≤ Numerics.uU -/ exact Up.upper h.Up t ht
  have m : curve 0.83 ∈ curve '' Set.Icc 0.83 1.2 := ⟨_,by norm_num,rfl⟩
  refine ⟨le_trans h.Main.1 ((B.lower h.Pt h.Ba h.On h.Tw h.So h.Lo).trans (le_csSup ⟨_,u⟩ m)),fun c => ?_⟩
  --> c : Claim (-17.770249)  ⊢ False
  have := le_trans c (csSup_le ⟨_,m⟩ u)
  --> this : -17.770249 ≤ Numerics.uU
  norm_num [Numerics.uU] at this
end
```
